# CH₂B₂: gap: bounds proved in Lean

## Problem

I want rigorous lower and upper bounds on the gap, in hartree, between the two lowest energy levels of the molecule CH₂B₂ (SMILES B1=CB1) with every distance scaled by about 1.3, among states with total spin 0 and a wave function that is even under (x, y, z) → (x, y, -z). Levels are counted with their spatial degeneracy, and each spin multiplet counts once. The Hamiltonian is the nonrelativistic Coulomb one, with fixed point nuclei, and the energy includes their repulsion. The Lean file below gives their positions in bohr.

## Result

The exact value is between 0 and 2.6441.

## The claim in Lean 4

```lean
import Mathlib

open MeasureTheory

abbrev Space := EuclideanSpace ℝ (Fin 3)

/-- `N` quantum particles: their masses, their potential energy, and a condition on their wave function. -/
structure Particles (N : ℕ) where
  mass : Fin N → ℝ
  potential : (Fin N → Space) → ℝ
  Allowed : ((Fin N → Space) → ℝ) → Prop

def Particles.IsState {N : ℕ} (S : Particles N) (ψ : (Fin N → Space) → ℝ) : Prop :=
  ContDiff ℝ (⊤ : ℕ∞) ψ ∧ HasCompactSupport ψ ∧ S.Allowed ψ ∧ ∫ x, ψ x ^ 2 = 1

noncomputable def kinetic {N : ℕ} (mass : Fin N → ℝ) (ψ : (Fin N → Space) → ℝ)
    (x : Fin N → Space) : ℝ :=
  ∑ i, ∑ k, fderiv ℝ ψ x (Pi.single i (EuclideanSpace.single k 1)) ^ 2 / (2 * mass i)

noncomputable def Particles.energy {N : ℕ} (S : Particles N) (ψ : (Fin N → Space) → ℝ) : ℝ :=
  ∫ x, (kinetic S.mass ψ x + S.potential x * ψ x ^ 2)

noncomputable def Particles.groundEnergy {N : ℕ} (S : Particles N) : ℝ :=
  sInf (S.energy '' {ψ | S.IsState ψ})

/-- The Pauli principle for electrons, of which the first `up` have spin up and the rest spin down. -/
def Pauli {N : ℕ} (up : ℕ) (ψ : (Fin N → Space) → ℝ) : Prop :=
  ∀ i j : Fin N, i ≠ j → (i.val < up ↔ j.val < up) → ∀ x, ψ (x ∘ Equiv.swap i j) = -ψ x

/-- The Coulomb energy of electrons at `x`, among nuclei given as (charge, position). -/
noncomputable def coulomb {N : ℕ} (nuclei : List (ℝ × Space)) (x : Fin N → Space) : ℝ :=
  ∑ i, ((∑ j ∈ Finset.Iio i, 1 / ‖x i - x j‖) - (nuclei.map fun n => n.1 / ‖x i - n.2‖).sum)

/-- The Coulomb repulsion of the nuclei, with each pair counted once. -/
noncomputable def nuclearRepulsion : List (ℝ × Space) → ℝ
  | [] => 0
  | n :: rest => (rest.map fun m => n.1 * m.1 / ‖n.2 - m.2‖).sum + nuclearRepulsion rest

/-- `N` electrons, `up` of them with spin up, among fixed nuclei. -/
noncomputable def molecule (N up : ℕ) (nuclei : List (ℝ × Space)) : Particles N where
  mass _ := 1
  potential x := coulomb nuclei x + nuclearRepulsion nuclei
  Allowed := Pauli up

/-- The same particles, with a further condition on their wave function. -/
def Particles.restrict {N : ℕ} (S : Particles N) (P : ((Fin N → Space) → ℝ) → Prop) : Particles N :=
  { S with Allowed := fun ψ => S.Allowed ψ ∧ P ψ }

/-- The same particles, with `V` added to their potential energy. -/
def Particles.perturb {N : ℕ} (S : Particles N) (V : (Fin N → Space) → ℝ) : Particles N :=
  { S with potential := fun x => S.potential x + V x }

/-- The energy levels, by the min-max principle. They are counted from 0, with multiplicity. -/
noncomputable def Particles.level {N : ℕ} (S : Particles N) (k : ℕ) : ℝ :=
  sInf {E | ∃ ψ : Fin (k + 1) → (Fin N → Space) → ℝ, ∀ c : Fin (k + 1) → ℝ, ∑ a, c a ^ 2 = 1 →
    S.IsState (∑ a, c a • ψ a) ∧ S.energy (∑ a, c a • ψ a) ≤ E}

noncomputable def mean {N : ℕ} (f ψ : (Fin N → Space) → ℝ) : ℝ :=
  ∫ x, f x * ψ x ^ 2

/-- The value of `A` in the ground state, or its least value if there are several: the lower limit of
`A ψ` as the energy of `ψ` tends to the lowest. -/
noncomputable def Particles.groundValue {N : ℕ} (S : Particles N) (A : ((Fin N → Space) → ℝ) → ℝ) : ℝ :=
  sSup {a | ∃ ε > 0, ∀ ψ, S.IsState ψ → S.energy ψ ≤ S.groundEnergy + ε → a ≤ A ψ}

/-- Fock's condition that the spin can't be raised. With `Pauli up`, it makes the total spin exactly `up - N / 2`. -/
def PureSpin {N : ℕ} (up : ℕ) (ψ : (Fin N → Space) → ℝ) : Prop :=
  ∀ j : Fin N, up ≤ j.val → ∀ x, ψ x = ∑ i : Fin N with i.val < up, ψ (x ∘ Equiv.swap i j)

/-- Applying `g` to all the positions at once multiplies `ψ` by `s`. -/
def HasSign {N : ℕ} (g : Space → Space) (s : ℝ) (ψ : (Fin N → Space) → ℝ) : Prop :=
  ∀ x, ψ (g ∘ x) = s * ψ x

noncomputable def nuclei : List (ℝ × Space) :=
  [(5, !₂[-2.299, -0.48, 0]), (6, !₂[0.822, -1.705, 0]), (5, !₂[0.283, 2.228, 0]),
   (1, !₂[3.11, -3.068, 0]), (1, !₂[2.037, 4.554, 0])]

noncomputable def states : Particles 18 :=
  (molecule 18 9 nuclei).restrict fun ψ =>
    PureSpin 9 ψ ∧
    HasSign (fun r => !₂[r 0, r 1, -r 2]) 1 ψ

noncomputable def quantity : ℝ :=
  states.level 1 - states.groundEnergy

def Claim (bound : ℝ) : Prop :=
  bound ≤ quantity
```

## Numerical facts

These assertions were checked in ball arithmetic. The proof assumes them, as the proposition `Facts` about exact real numbers, with their definitions in the namespace `Numerics`. A body of `...` stands for an array in the certificate.

```python
# Left out here: 32 repetitive lines, which define qm_cell, qm_below_gaussian, qm_below_shell, qm_below_soft, qm_below_power, qm_below_poles, gap, sw, nu, cst, ea.

def kc(e: Nat) -> Real: ...
def lc(e: Nat) -> Real: ...
def uc(A: Nat, e: Nat) -> Real: ...
def uz(A: Nat) -> Real: ...
def bq(A: Nat, e: Nat) -> Real: ...
def bb(A: Nat) -> Real: ...
def f0(A: Nat) -> Real: ...
def ep(A: Nat) -> Real: ...
def et(A: Nat, k: Nat) -> Real: ...
def rc(A: Nat, k: Nat) -> Real: ...
def oc(A: Nat, k: Nat) -> Real: ...
def oz() -> Real: ...
def okn(k: Nat) -> Real: ...
def pq(k: Nat) -> Real: ...
def pr(A: Nat, j: Nat) -> Real: ...
def pn(A: Nat, j: Nat) -> Nat: ...
def qq(e: Nat, c: Nat, z: Nat, p: Nat) -> Real: ...
def pxy(p: Nat, k: Nat) -> Real: ...
def pz(z: Nat) -> Real: ...
def nr() -> Nat: ...
def crs(i: Nat) -> Real: ...
def ric(A: Nat, l: Nat, i: Nat, k: Nat) -> Real: ...
def ng(k: Nat) -> Nat: ...
def gr(k: Nat, i: Nat) -> Real: ...

# ---- Nuclei and radial functions
def ZZ(A: Nat) -> Real:
    return real(5) if A == 0 else real(6) if A == 1 else real(5) if A == 2 else real(1)
def PX(p: Nat, k: Nat) -> Real:
    return pxy(p, k) if 5 <= p else (-2.299 if p == 0 else 0.822 if p == 1 else 0.283 if p == 2 else 3.11 if p == 3 else 2.037) if k == 0 else (-0.48 if p == 0 else -1.705 if p == 1 else 2.228 if p == 2 else -3.068 if p == 3 else 4.554)
def d2(p: Nat, q: Nat) -> Real:
    return (PX(p, 0) - PX(q, 0)) * (PX(p, 0) - PX(q, 0)) + (PX(p, 1) - PX(q, 1)) * (PX(p, 1) - PX(q, 1))
def RA(A: Nat) -> Real:
    return sqrt(PX(A, 0)**2 + PX(A, 1)**2)
def tt(r: Real) -> Real:
    return max(0, 1.675 - r)
def GG(e: Nat, r: Real) -> Real:
    return exp(-ea(e) * r**2)
def KK(r: Real) -> Real:
    return sum(kc(e) * GG(e, r) for e in range(10))
def LL(r: Real) -> Real:
    return sum(lc(e) * GG(e, r) for e in range(10))
def LB(A: Nat, r: Real) -> Real:
    return sum(lc(e) * bq(A, e) * GG(e, r) for e in range(10))
def PQ(r: Real) -> Real:
    return pq(0) + pq(1) * r**2 + pq(2) * r**4
def rem(A: Nat, r: Real) -> Real:
    return sum(rc(A, k) * tt(r)**(k + 1) for k in range(16))
def om(A: Nat, q: Real) -> Real:
    return oz() + sum(oc(A, k) * max(0, okn(k + 1) - max(q, okn(k))) for k in range(15))
def wm(A: Nat, r: Real) -> Real:
    return 1 + sw() * max(0, RA(A) - r)**2
def Tl(m: Nat, j: Nat, r: Real) -> Real:
    return tt(r)**(m + 1) / (real(m) + 1) if j == 0 else (r**j * tt(r)**(m + 1) + j * Tl(m + 1, j - 1, r)) / (real(m) + 1)
def M0(A: Nat) -> Real:
    return sum(pr(A, a) * pr(A, b) * (4 * pi * Tl(6 + pn(A, a) + pn(A, b), 2, 0)) for a in range(3) for b in range(3))
@table(5, 3)
def pc(A: Nat, j: Nat) -> Real:
    return abs(pr(A, j)) / sqrt(M0(A)) if A < 3 else 0
def fc(A: Nat, d: Nat, j: Nat) -> Real:
    return pc(A, j) * (1 if d == 0 else real(pn(A, j)) + 3 if d == 1 else (real(pn(A, j)) + 3) * (real(pn(A, j)) + 2))
def PP(A: Nat, d: Nat, r: Real) -> Real:
    return sum(fc(A, d, j) * tt(r)**pn(A, j) for j in range(3))
def ph(A: Nat, d: Nat, r: Real) -> Real:
    return tt(r)**(3 - d) * PP(A, d, r)
def MT(A: Nat, d: Nat, k: Nat, j: Nat, r: Real) -> Real:
    return sum(fc(A, d, a) * fc(A, d, b) * (4 * pi * Tl(k + pn(A, a) + pn(A, b), j, r)) for a in range(3) for b in range(3))
@table(5, 2, 24, 5)
def MM(A: Nat, d: Nat, k: Nat, j: Nat) -> Real:
    return MT(A, d, k, j + 2, 0)
def DD(A: Nat, k: Nat, d: Real) -> Real:
    return MM(A, 0, k, 4) + 4 / 3 * d**2 * MM(A, 0, k, 2)
def WM(A: Nat, k: Nat) -> Real:
    return (1 + sw() * RA(A)**2) * MM(A, 0, k, 0) + sw() * MM(A, 0, k, 2)
def Un(A: Nat, d: Real) -> Real:
    return (0 if d == 0 else (MM(A, 0, 6, 0) - MT(A, 0, 6, 2, d)) / d) + MT(A, 0, 6, 1, d)
def Ce(e: Nat, d: Real) -> Real:
    return 1.675 * exp(-ea(e) * (2 * d * min(d, 1 / (3.35 * ea(e))) - min(d, 1 / (3.35 * ea(e)))**2))
def C1(d: Real) -> Real:
    return sum(kc(e) * ea(e) * Ce(e, d) for e in range(10))
def C2(d: Real) -> Real:
    return sum(kc(e) * ea(e)**2 * Ce(e, d) for e in range(10))
def K1(d: Real) -> Real:
    return sum(kc(e) * ea(e) * GG(e, d) for e in range(10))
def Pb(A: Nat, d: Real) -> Real:
    return PQ(d) + (pq(1) + 2 * pq(2) * d**2) * MM(A, 0, 6, 2) + pq(2) * DD(A, 6, d)
def BB(A: Nat, a: Real, b: Real) -> Real:
    return 3 / 4 * (KK(a) - K1(b) * MM(A, 0, 6, 2) + C2(a) * DD(A, 5, b)) + Un(A, a) / 4 - 1 / (4 * Pb(A, b)) + C1(a)**2 * DD(A, 1, b) / (4 * et(A, 7))
def NC(A: Nat, d: Real) -> Real:
    return (1.675 / (2 * d**3))**2 * DD(A, 1, d)
def eta(A: Nat) -> Real:
    return sum(0 if B == A else ZZ(B) * et(A, B) for B in range(5)) + et(A, 5) + et(A, 6) + 17 * et(A, 7)
def I1(A: Nat) -> Real:
    return sw()**2 * (MM(A, 1, 1, 2) + RA(A)**2 / 3 * MM(A, 1, 1, 0))
def I2(A: Nat) -> Real:
    return (3 * sw() / 2)**2 * MM(A, 0, 3, 0)
def mu(A: Nat) -> Real:
    return sum(0 if B == A else ZZ(B) * (1 / sqrt(d2(B, A)) - NC(A, sqrt(d2(B, A))) / (4 * et(A, B))) for B in range(5)) - eta(A) * MM(A, 0, 9, 0) - gap() - I1(A) / (4 * et(A, 5)) - I2(A) / (4 * et(A, 6)) - 17 * bb(A) - f0(A) - ep(A)
@table(nr() + 1)
def rr(i: Nat) -> Real:
    return crs(i // 128) + (crs(i // 128 + 1) - crs(i // 128)) * (i % 128) / 128

assert 0 < sw() and 0 <= oz() and 0 < pq(0) and 0 <= pq(1) and 0 <= pq(2) and pz(0) == 0
assert all(0.002 <= ea(e) and 0 <= kc(e) and 0 <= lc(e) and lc(e) <= (2 + sw() * 1000**2) * kc(e) for e in range(10))
assert all(0 < ep(A) and all(0 <= bq(A, e) for e in range(10)) and all(0 < et(A, k) for k in range(8)) and all(0 <= rc(A, k) for k in range(16)) and all(0 <= oc(A, k) for k in range(15)) for A in range(5))
assert all(0 < M0(A) and all(0 <= pr(A, j) for j in range(3)) and 0 < WM(A, 6) for A in range(3))
assert 0 < nr() and rr(0) == 0 and rr(nr()) == 1000 and all(rr(i) < rr(i + 1) and 0 <= rr(i) for i in range(nr()))
assert all(KK(rr(i)) + 1 / PQ(rr(i)) <= 1 / rr(i + 1) for i in range(nr())) and 1 <= pq(2) and sum(kc(e) for e in range(10)) <= 1
assert all(LL(rr(i)) <= (2 + sw() * rr(i)**2) * KK(rr(i + 1)) for i in range(nr()))
assert all(all(BB(A, rr(i), rr(i + 1)) <= bb(A) + LB(A, rr(i + 1)) + rem(A, rr(i + 1)) for i in range(nr())) and 1 / 1000 + NC(A, 1000) / (4 * et(A, 7)) <= bb(A) for A in range(3))

# ---- Riccati certificates for the radial forms
def PR(A: Nat, l: Nat, k: Nat, i: Nat) -> Real:
    c = i // 128
    t = (i % 128) / 128
    h = crs(c + 1) - crs(c)
    return ric(A, l, c, k) + t * (h * (1 - t) * ((1 - t) * ric(A, l, c, k + 6) - t * ric(A, l, c, k + 12)) + t * (3 - 2 * t) * (ric(A, l, c + 1, k) - ric(A, l, c, k)))
def XX(A: Nat, a: Real, b: Real) -> Real:
    return uz(A) + sum(min(uc(A, e) * GG(e, a), uc(A, e) * GG(e, b)) for e in range(10)) - 2 * WM(A, 6) * rem(A, a) / wm(A, b) - eta(A) * tt(a)**3
def bet(A: Nat, l: Nat, a: Real, b: Real) -> Real:
    return min(a**2 * XX(A, a, b), b**2 * XX(A, a, b)) - ZZ(A) * b + l * om(A, b**2)
def gam(A: Nat, l: Nat, a: Real, b: Real) -> Real:
    return 2 * pi * (a**2 * ph(A, 2, b) / 2 - b * ph(A, 1, a) + ZZ(A) * a * ph(A, 0, b) + a**2 * (ph(A, 0, b) * (2 * eta(A) * tt(b)**3 + LB(A, b) + 2 * rem(A, b)))) if l == 0 else 0
def sig(A: Nat, l: Nat, a: Real, b: Real) -> Real:
    return a**2 * ph(A, 0, b) if l == 0 else 0
def cell(A: Nat, l: Nat, i: Nat, k: Nat) -> Real:
    return PR(A, l, k, i) if k < 6 else PR(A, l, k - 6, i + 1) if k < 12 else (PR(A, l, k - 12, i + 1) - PR(A, l, k - 12, i)) / (rr(i + 1) - rr(i)) if k < 18 else rr(i + (k - 18)) if k < 20 else sig(A, l, rr(i + (k - 20)), rr(i + (21 - k))) if k < 22 else gam(A, l, rr(i + (k - 22)), rr(i + (23 - k))) if k < 24 else om(A, rr(i + 1)**2) / 2 if k == 24 else bet(A, l, rr(i), rr(i + 1))
@table(2, 5, nr(), 26)
def CT(l: Nat, A: Nat, i: Nat, k: Nat) -> Real:
    return cell(A, l, i, k)
def RM(A: Nat, l: Nat, i: Nat, t: Nat, r: Real, s: Real, g: Real, m: Nat, n: Nat) -> Real:
    return ((CT(l, A, i, 24) if n == 0 else CT(l, A, i, 6 * t + n - 1)) if m == 0 else
        (CT(l, A, i, 25) + CT(l, A, i, 6 * t) + r * (CT(l, A, i, 12) + 2 * s * CT(l, A, i, 6 * t + 1)) if n == 1 else
         CT(l, A, i, 6 * t + n - 1) + r * CT(l, A, i, 11 + n) + s * CT(l, A, i, 6 * t + n + 1) + (g if n == 3 else 0)) if m == 1 else CT(l, A, i, 11 + m + n))
assert all(psd(4, lambda m, n: RM(A, l, i, t, CT(l, A, i, 18 + r), CT(l, A, i, 20 + s), CT(l, A, i, 22 + g), m if m <= n else n, n if m <= n else m)) for A in range(5) for l in range(2) for i in range(nr()) for t in range(2) for r in range(2) for s in range(2) for g in range(2))
assert all(PR(A, l, 0, nr()) == 0 and PR(A, l, 1, nr()) == 0 and PR(A, l, 2, nr()) == 0 for A in range(5) for l in range(2))
assert all(0 <= show(4 * pi * mu(A) + PR(A, 0, 5, 0) - (PR(A, 0, 3, nr()) + 2 * PR(A, 0, 4, nr()) + PR(A, 0, 5, nr()))) for A in range(3))
assert all(ZZ(A) / 1000 <= uz(A) + sum(min(uc(A, e) * GG(e, 1000), 0) for e in range(10)) for A in range(5))

# ---- The shares of kinetic energy add up to at most 1
@table(2, 1921, 5)
def dl(k: Nat, i: Nat, A: Nat) -> Real:
    return max(0, max(i / 250 - 3.1 - PX(A, k), PX(A, k) - ((real(i) + 1) / 250 - 3.1)))**2
assert all(sum(om(A, dl(0, i, A) + dl(1, j, A)) for A in range(5)) <= 1 for i in range(1920) for j in range(1920))

# ---- Onsager's inequality
def lw(e: Nat, c: Nat) -> Real:
    return lc(e) if c == 0 else 2 * sw() * kc(e)
def QQ(m: Nat, e: Nat, c: Nat, z: Nat, p: Nat) -> Real:
    return qq(e, c, z, p) if m == 3 else bq(m, e) if c == 0 and z == 0 and p == m else 0
@table(4, 4)
def CM(m: Nat, n: Nat) -> Real:
    return sum(lw(e, c) * sum(QQ(m, e, c, z, p) * exp(-ea(e) * (d2(p, q) + (pz(z) - pz(y))**2)) * QQ(n, e, c, y, q) for z in range(3) for p in range(19) for y in range(3) for q in range(19)) for e in range(10) for c in range(4))
assert psd(4, lambda m, n: ((cst() if n == 3 else f0(n)) if m == 3 else f0(m) if n == 3 else ep(m) / WM(m, 6) if m == n else 0) - CM(m, n))
def XR(A: Nat) -> Real:
    return sum(rc(A, k) * WM(A, k + 7) for k in range(16))
assert 0 < show(18 * nu() - cst() / 2 - 2 * sum(XR(A) for A in range(3)))

# ---- The pointwise inequality in space
def g0() -> Real:
    return gap() - sw() / 8 - KK(0) - sum(uz(A) for A in range(5))
def uu(e: Nat, z: Nat, p: Nat) -> Real:
    return uc(p, e) if z == 0 and p < 5 else 0
@table(10, 3, 3, 19, 5)
def cf(e: Nat, z: Nat, k: Nat, p: Nat, t: Nat) -> Real:
    return (lw(e, 0) * qq(e, 0, z, p) - uu(e, z, p) if t == 0 else lw(e, t) * qq(e, t, z, p) if t < 3 else -sw() * uu(e, z, p)) if k == 0 else 0 if 0 < t else lw(e, 3) * qq(e, 3, z, p) if k == 1 else -sw() * uu(e, z, p)
def nx(t: Nat) -> Nat:
    return 1 if t == 1 else 2 if t == 3 else 0
def ny(t: Nat) -> Nat:
    return 1 if t == 2 else 2 if t == 4 else 0
def fv(n: Nat, a: Real, c: Real, x: Real) -> Real:
    return x**n * exp(-a * (x - c)**2)
def fm(n: Nat, a: Real, c: Real, l: Real, h: Real) -> Real:
    return max(abs(l), abs(h))**n * exp(-a * max(0, max(l - c, c - h))**2)
def f2(n: Nat, a: Real, c: Real, l: Real, h: Real) -> Real:
    return n * (n - 1) * fm(n - 1 - 1, a, c, l, h) + 4 * a * n * max(abs(l - c), abs(h - c)) * fm(n - 1, a, c, l, h) + max(2 * a, 4 * a**2 * max(abs(l - c), abs(h - c))**2 - 2 * a) * fm(n, a, c, l, h)
def hh(k: Nat, i: Nat) -> Real:
    return (gr(k, i + 1) - gr(k, i))**2 / 8
def FF(k: Nat, i: Nat, n: Nat, a: Real, c: Real, w: Nat) -> Real:
    return fv(n, a, c, gr(k, i)) if w == 0 else 0.00000001 + (max(f2(n, a, c, gr(k, i), gr(k, i + 1)) * hh(k, i), f2(n, a, c, gr(k, i - 1), gr(k, i)) * hh(k, i - 1)) if w == 1 else max(fm(n, a, c, gr(k, i), gr(k, i + 1)), fm(n, a, c, gr(k, i - 1), gr(k, i))))
@table(ng(0) + 1, 10, 19, 3, 3)
def TX(i: Nat, e: Nat, p: Nat, n: Nat, w: Nat) -> Real:
    return FF(0, i, n, ea(e), PX(p, 0), w)
@table(ng(1) + 1, 10, 19, 3, 3)
def TY(i: Nat, e: Nat, p: Nat, n: Nat, w: Nat) -> Real:
    return FF(1, i, n, ea(e), PX(p, 1), w)
@table(ng(2) + 1, 10, 3, 3, 3)
def TZ(i: Nat, e: Nat, z: Nat, n: Nat, w: Nat) -> Real:
    return FF(2, i, n, ea(e), pz(z), w)
def qd(k: Nat, i: Nat) -> Real:
    return g0() * sw() * (gr(k, i)**2 - 2 * max(hh(k, i), hh(k, i - 1)))
@table(ng(2) + 1)
def qz(i: Nat) -> Real:
    return g0() - nu() + qd(2, i)
def col(i: Nat, j: Nat) -> Real:
    @table(10, 19, 5)
    def T(e: Nat, p: Nat, t: Nat) -> Real:
        return TX(i, e, p, nx(t), 0) * TY(j, e, p, ny(t), 0)
    @table(10, 19, 5)
    def U(e: Nat, p: Nat, t: Nat) -> Real:
        return TX(i, e, p, nx(t), 1) * TY(j, e, p, ny(t), 2) + abs(TX(i, e, p, nx(t), 0)) * TY(j, e, p, ny(t), 1)
    @table(10, 3, 3)
    def V(e: Nat, z: Nat, k: Nat) -> Real:
        return sum(cf(e, z, k, p, t) * T(e, p, t) for p in range(19) for t in range(5))
    @table(10, 3, 3)
    def E(e: Nat, z: Nat, k: Nat) -> Real:
        return sum(abs(cf(e, z, k, p, t)) * U(e, p, t) for p in range(19) for t in range(5))
    b = qd(0, i) + qd(1, j)
    return 1 if all(0 <= b + qz(l) + sum(V(e, z, k) * TZ(l, e, z, k, 0) - abs(V(e, z, k)) * TZ(l, e, z, k, 1) - E(e, z, k) * TZ(l, e, z, k, 2) for e in range(10) for z in range(3) for k in range(3)) for l in range(ng(2) + 1)) else 0
assert 0 <= g0() and all(abs(PX(p, k)) <= 10 for p in range(19) for k in range(2)) and all(abs(pz(z)) <= 10 for z in range(3))
assert all(0 < ng(k) and gr(k, 0) <= -1000 and 1000 <= gr(k, ng(k)) for k in range(3))
assert all(0 < col(i, j) for i in range(ng(0) + 1) for j in range(ng(1) + 1))

assert gap() < 2.6441
```

The certificate's arrays, by value or by size: gap = 2.6440202729116127; sw = 0.026014568158168574; nu = 5.766929215193301; cst = 203.8748128701535; ea = [0.00201, 0.012, 0.04, 0.1, 0.2, 0.3, 0.6, 1.1, 2.0, 3.6]; kc: 10; lc: 10; uc: 5 × 10; uz = [0.36332325187063574, 0.2876115337231742, 0.1934110853992121, 0.22645291565048875, 0.40078345113694563]; bq: 5 × 10; bb = [0.02156722494740312, 0.03211200751218723, 0.11032890186595222, 0.0, 0.0]; f0 = [4.235016475018098, 5.8573722608273275, 2.4869671999096488, 0.0, 0.0]; ep = [1.5641246935778679, 0.9547258314167928, 1.530465660792414, 1.0, 1.0]; et: 5 × 8; rc: 5 × 16; oc: 5 × 15; oz = 0.0001; okn: 16; pq = [0.227, 1.16, 8.0]; pr: 5 × 3; pn = [[0, 2, 8], [1, 4, 10], [0, 2, 8], [1, 4, 10], [0, 2, 8]]; qq: 10 × 4 × 3 × 19; pxy: 19 × 2; pz = [0.0, 1.3, -1.3]; nr = 369536; crs: 2889; ng = [453, 485, 330]; gr: 3 × 900; ric: 5 × 2 × 2889 × 18.

The calls to `show` printed:

```text
[0.06881938058003657376904272 +/- 1.99e-16]
[0.01309465244384178106429317 +/- 1.58e-16]
[0.04146798323003336034231481 +/- 1.86e-16]
[1.799999999158767918783219e-5 +/- 9.48e-18]
```

## Proof

Comments that start with `-->` or `/->` are Lean's own output: what is new in the first goal and its hypotheses before the next tactic, apart from very long entries. In them, … is a subterm that hasn't changed since that goal or hypothesis was last shown.

```lean
-- Left out here: 1217 repetitive declarations (Config, unit, unitOf, …, icongr).
section
noncomputable section
namespace W
open QM Finset Function Filter Topology
def Rf (r : Space) : Space := !₂[r 0, r 1, -r 2]
@[simp] lemma Rf_Rf (r) : Rf (Rf r) = r := by ext k; fin_cases k <;> simp [Rf]
lemma nsq (x : Space) : ‖x‖^2 = x 0^2+x 1^2+x 2^2 := by simp [EuclideanSpace.norm_sq_eq, Fin.sum_univ_three]
def RfI : Space ≃ₗᵢ[ℝ] Space where
  toFun := Rf
  invFun := Rf
  left_inv := Rf_Rf
  right_inv := Rf_Rf
  map_add' x y := by ext k; /-> k : Fin 3  ⊢ (Rf (x + y)).ofLp k = (Rf x + Rf y).ofLp k -/ fin_cases k <;> simp [Rf, add_comm]
  map_smul' x y := by ext k; /-> k : Fin 3  ⊢ (Rf (x • y)).ofLp k = ((RingHom.id ℝ) x • Rf y).ofLp k -/ fin_cases k <;> simp [Rf]
  norm_map' x := by simp [EuclideanSpace.norm_eq, Fin.sum_univ_three, Rf]
lemma Rf_int (f : Space → ℝ) : ∫ y, f (Rf y) = ∫ y, f y := RfI.measurePreserving.integral_comp RfI.toHomeomorph.measurableEmbedding f
lemma Rf_dist (y c) : ‖Rf y - c‖ = ‖y - Rf c‖ := by
  simp [EuclideanSpace.norm_eq, Fin.sum_univ_three, Rf]; /-> ⊢ √((y.ofLp 0 - c.ofLp 0) ^ 2 + (y.ofLp 1 - c.ofLp 1) ^ 2 + (-y.ofLp 2 - c.ofLp 2) ^ 2) = √((y.ofLp 0 - c.ofLp 0) ^ 2 + (y.ofLp 1 - c.ofLp 1) ^ 2 + (y.ofLp 2 + c.ofLp 2) ^ 2) -/ ring_nf
lemma Rf_fix {c : Space} (h : c 2 = 0) : Rf c = c := by ext k; /-> k : Fin 3  ⊢ (Rf c).ofLp k = c.ofLp k -/ fin_cases k <;> simp [Rf, h]
lemma co_le (y : Space) (k) : |y k| ≤ ‖y‖ := PiLp.norm_apply_le y k
variable {ψ : Config 18 → ℝ} {N : ℕ}
lemma tsl (h : Test ψ) (x i) : Test fun y => ψ (update x i y) := by simpa using (Slice.one i).test h x
lemma allowed_op (h : Test ψ) (ha : states.Allowed ψ) (Λ : Space → (Space → ℝ) → ℝ)
    (hl : ∀ y (s : Finset (Fin 18)) (u : Fin 18 → Space → ℝ), (∀ i, Test (u i)) → Λ y (fun z => ∑ i ∈ s, u i z) = ∑ i ∈ s, Λ y (u i))
    (hn : ∀ y u, Λ y (fun z => -u z) = -Λ y u) (hr : ∀ y u, Λ (Rf y) (fun z => u (Rf z)) = Λ y u) :
    states.Allowed fun x => ∑ i, Λ (x i) fun y => ψ (update x i y) := by
  have up (σ : Equiv.Perm (Fin 18)) (x : Config 18) (i y) : update x i y ∘ σ = update (x ∘ σ) (σ.symm i) y := update_comp_equiv _ _ _ _
  have cv (σ : Equiv.Perm (Fin 18)) (x : Config 18) : (∑ i, Λ ((x ∘ σ) i) fun y => ψ (update (x ∘ σ) i y)) = ∑ i, Λ (x i) fun y => ψ (update x i y ∘ σ) := by
    rw [← Equiv.sum_comp σ.symm]; /-> ⊢ (∑ i, Λ ((x ∘ ⇑σ) ((Equiv.symm σ) i)) fun y => ψ (update (x ∘ ⇑σ) ((Equiv.symm σ) i) y)) = … -/ simp [up]
  refine ⟨fun i j a b x => ?_, fun j a x => ?_, fun x => ?_⟩
  --> i j : Fin 18;  a : i ≠ j;  b : ↑i < 9 ↔ ↑j < 9;  x : Fin 18 → Space
  --> ⊢ (fun x => …) (x ∘ ⇑(Equiv.swap i j)) = -(fun x => ∑ i, Λ (x i) fun y => ψ (update x i y)) x
  · simp only [cv, ha.1 i j a b, hn, sum_neg_distrib]
  --> j : Fin 18;  a : 9 ≤ ↑j;  x : Fin 18 → Space
  --> ⊢ (fun x => …) x = ∑ i with ↑i < 9, (fun x => ∑ i, Λ (x i) fun y => ψ (update x i y)) (x ∘ ⇑(Equiv.swap i j))
  · simp only [cv]; rw [sum_comm]; refine sum_congr rfl fun i _ => ?_
    --> i : Fin 18;  x✝ : i ∈ univ
    --> ⊢ (Λ (x i) fun y => ψ (update x i y)) = ∑ x_1 with ↑x_1 < 9, Λ (x i) fun y => ψ (update x i y ∘ ⇑(Equiv.swap x_1 j))
    rw [← hl]
    --> ⊢ (Λ (x i) fun y => ψ (update x i y)) = Λ (x i) fun z => ∑ i_1 with ↑i_1 < 9, ψ (update x i z ∘ ⇑(Equiv.swap i_1 j))
    · congr 1; ext y; /-> y : Space  ⊢ ψ (update x i y) = ∑ i_1 with ↑i_1 < 9, ψ (update x i y ∘ ⇑(Equiv.swap i_1 j)) -/ exact ha.2.1 j a _
    --> ⊢ ∀ (i_1 : Fin 18), Test fun y => ψ (update x i y ∘ ⇑(Equiv.swap i_1 j))
    · intro k; simp only [up]; /-> k : Fin 18  ⊢ Test fun y => ψ (update (x ∘ ⇑(Equiv.swap k j)) ((Equiv.symm (Equiv.swap k j)) i) y) -/ exact tsl h _ _
  --> x : Fin 18 → Space
  --> ⊢ (fun x => …) ((fun r => !₂[r.ofLp 0, r.ofLp 1, -r.ofLp 2]) ∘ x) = 1 * (fun x => ∑ i, Λ (x i) fun y => ψ (update x i y)) x
  · rw [one_mul]; refine sum_congr rfl fun i _ => ?_
    --> i : Fin 18;  x✝ : i ∈ univ
    --> ⊢ (Λ (… i) fun y => ψ (update ((fun r => !₂[r.ofLp 0, r.ofLp 1, -r.ofLp 2]) ∘ x) i y)) = Λ (x i) fun y => ψ (update x i y)
    rw [← hr (x i)]; congr 1; ext y
    --> y : Space
    --> ⊢ ψ (update ((fun r => !₂[r.ofLp 0, r.ofLp 1, -r.ofLp 2]) ∘ x) i y) = ψ (update x i (Rf y))
    have : ψ (Rf ∘ update x i (Rf y)) = 1 * _ := ha.2.2 _
    --> this : ψ (Rf ∘ update x i (Rf y)) = 1 * ψ (update x i (Rf y))
    rw [comp_update, Rf_Rf, one_mul] at this; /-> this : ψ (update (Rf ∘ x) i y) = ψ (update x i (Rf y)) -/ exact this
lemma adm (h : Trial ψ) (ha : states.Allowed ψ) : Admits states.Allowed ψ :=
  ((smoothable_pauli 9).and ((smoothable_spin 9).and (smoothable_sign (g := Rf) 1 (by simp [Rf, Fin.sum_univ_three])))).admits h ha
lemma bump : ∃ b : ℝ → ℝ, Test (fun y : Space => b ‖y‖) ∧ b 0 = 1 ∧ ∀ r, 1 ≤ r → b r = 0 := by
  have z (r : ℝ) (h : 1 ≤ r) : Real.smoothTransition (1-r^2) = 0 := Real.smoothTransition.zero_of_nonpos (by nlinarith)
  refine ⟨fun r => Real.smoothTransition (1-r^2), ⟨Real.smoothTransition.contDiff.comp (contDiff_const.sub (contDiff_norm_sq ℝ)), ?_⟩, by simp, z⟩
  --> ⊢ HasCompactSupport fun y => (fun r => (1 - r ^ 2).smoothTransition) ‖y‖
  exact .intro (isCompact_closedBall 0 1) fun x hx => z _ (by simp at hx; /-> x : Space;  hx : 1 < ‖x‖  ⊢ 1 ≤ ‖x‖ -/ linarith)
section
variable {E : Type*} [NormedAddCommGroup E] [NormedSpace ℝ E] [FiniteDimensional ℝ E] {f : E → ℝ}
lemma supp (h : Test f) : ∃ R > 0, ∀ x, f x ≠ 0 → ‖x‖ ≤ R := by
  obtain ⟨R, a, b⟩ := h.compact.isCompact.isBounded.exists_pos_norm_le
  --> R : ℝ;  a : R > 0;  b : ∀ x ∈ tsupport f, ‖x‖ ≤ R
  exact ⟨R, a, fun x hx => b x (subset_tsupport _ hx)⟩
lemma ofsupp (h : ContDiff ℝ (⊤ : ℕ∞) f) (R) (b : ∀ x, f x ≠ 0 → ‖x‖ ≤ R) : Test f :=
  ⟨h, .intro (isCompact_closedBall 0 R) fun x hx => by by_contra c; /-> c : ¬f x = 0  ⊢ False -/ exact hx (by simpa using b x c)⟩
lemma sqpos [MeasureSpace E] [BorelSpace E] [(volume : Measure E).IsAddHaarMeasure] (h : Test f) (x) (hx : f x ≠ 0) : 0 < ∫ x, f x^2 :=
  (h.continuous.pow 2).integral_pos_of_hasCompactSupport_nonneg_nonzero (x := x) (Test.compact (by fun_prop : Test fun x => f x^2)) (fun _ => sq_nonneg _) (pow_ne_zero _ hx)
lemma van {h : E → ℝ} (hc : Continuous h) {R x} (b : ∀ x, f x ≠ 0 → h x ≤ R) (hx : R < h x) : f x = 0 ∧ ∀ v, pd v f x = 0 := by
  have : f =ᶠ[𝓝 x] fun _ => 0 := (hc.continuousAt.eventually (lt_mem_nhds hx)).mono fun y hy => by by_contra c; /-> y : E;  hy : R < h y;  c : ¬f y = (fun x => 0) y  ⊢ False -/ linarith [b y c]
  --> this : f =ᶠ[𝓝 x] fun x => 0
  exact ⟨this.eq_of_nhds, fun v => by simp [pd, this.fderiv_eq]⟩
end
lemma exchange (A B : Matrix (Fin 9) (Fin 9) ℝ) (j) : A.det * B.det = ∑ i, (A.updateRow i (B j)).det * (B.updateRow j (A i)).det := by
  have h : A.det • B j = ∑ i, (A.updateRow i (B j)).det • A i := by
    ext k; have := congrFun (Matrix.mulVec_cramer A.transpose (B j)) k
    --> k : Fin 9;  this : A.transpose.mulVec (A.transpose.cramer (B j)) k = (A.transpose.det • B j) k
    --> ⊢ (A.det • B j) k = (∑ i, (A.updateRow i (B j)).det • A i) k
    simpa [Matrix.mulVec, dotProduct, Matrix.cramer_transpose_apply, mul_comm] using this.symm
  have := congrArg (fun v => Matrix.cramer B.transpose v j) h
  --> this : B.transpose.cramer (A.det • B j) j = B.transpose.cramer (∑ i, (A.updateRow i (B j)).det • A i) j
  simp only [map_sum, map_smul, Finset.sum_apply, Pi.smul_apply] at this
  --> this : A.det • B.transpose.cramer (B j) j = ∑ x, (A.updateRow x (B j)).det • B.transpose.cramer (A x) j
  simpa [Matrix.cramer_transpose_apply] using this
def Far (R : ℝ) (f : Config 18 → ℝ) := Test f ∧ states.Allowed f ∧ ∀ x, f x ≠ 0 → R ≤ ‖x‖
lemma far_state (R) : ∃ f, Far R f ∧ 0 < ∫ x, f x^2 := by
  obtain ⟨b, hb, b0, b1⟩ := bump
  --> b : ℝ → ℝ;  hb : Test fun y => b ‖y‖;  b0 : b 0 = 1;  b1 : ∀ (r : ℝ), 1 ≤ r → b r = 0
  let c : Space := !₂[R+1,0,0]
  let M (e : Fin 9 → Fin 18) (x : Config 18) : Matrix (Fin 9) (Fin 9) ℝ := Matrix.vandermonde fun i => x (e i) 1
  let u : Fin 9 → Fin 18 := Fin.castAdd 9
  let d : Fin 9 → Fin 18 := Fin.natAdd 9
  obtain ⟨p, hp⟩ : ∃ p : Space → ℝ, p = fun y => b ‖y-c‖ := ⟨_, rfl⟩
  have pt : Test p := hp ▸ hb.comp (A := (· - c)) (by fun_prop) (by fun_prop)
  let f (x : Config 18) := (∏ i, p (x i)) * ((M u x).det * (M d x).det)
  have sp (x) (h : f x ≠ 0) (i) : ‖x i - c‖ < 1 := by
    by_contra k; /-> k : ¬‖x i - c‖ < 1  ⊢ False -/ exact prod_ne_zero_iff.1 (left_ne_zero_of_mul h) i (mem_univ _) (hp ▸ b1 _ (not_lt.1 k))
  have ft : Test f := by
    refine ofsupp ?_ (1+‖c‖) fun x h => (pi_norm_le_iff_of_nonneg (by positivity)).2 fun i => by linarith [sp x h i, norm_sub_norm_le (x i) c]
    --> ⊢ ContDiff ℝ (↑⊤) f
    have this (e) : ContDiff ℝ (⊤ : ℕ∞) fun x => (M e x).det := by
      simp only [M, Matrix.det_vandermonde]; /-> ⊢ ContDiff ℝ ↑⊤ fun x => ∏ i, ∏ j > i, ((x (e j)).ofLp 1 - (x (e i)).ofLp 1) -/ exact contDiff_prod fun _ _ => contDiff_prod fun _ _ => by fun_prop
    exact (contDiff_prod fun i _ => pt.smooth.comp (contDiff_apply ℝ Space i)).mul ((this _).mul (this _))
  have pp (σ : Equiv.Perm (Fin 18)) (x : Config 18) : ∏ i, p ((x ∘ σ) i) = ∏ i, p (x i) := Equiv.prod_comp σ fun i => p (x i)
  have ui : Injective u := by decide
  have di : Injective d := by decide
  have ud : ∀ i j, u i ≠ d j := by decide
  have cs : ∀ i, (∃ a, i = u a) ∨ ∃ a, i = d a := by decide
  have ul : ∀ a, (u a).val < 9 := by decide
  have dl : ∀ a, ¬ (d a).val < 9 := by decide
  have s1 (e) (h : Injective e) (i j x) (k : e i ≠ e j) : (M e (x ∘ Equiv.swap (e i) (e j))).det = -(M e x).det := by
    have := Matrix.det_permute (Equiv.swap i j) (M e x)
    --> this : ((M e x).submatrix (⇑(Equiv.swap i j)) id).det = ↑↑(Equiv.Perm.sign (Equiv.swap i j)) * (M e x).det
    rw [Equiv.Perm.sign_swap (ne_of_apply_ne e k)] at this
    --> this : ((M e x).submatrix (⇑(Equiv.swap i j)) id).det = ↑↑(-1) * (M e x).det
    simp at this; rw [← this]; congr 1; ext a b; /-> hb : Test fun y => b✝ ‖y‖;  b0 : b✝ 0 = 1;  b1 : ∀ (r : ℝ), 1 ≤ r → b✝ r = 0;  hp : p = fun y => b✝ ‖y - c‖;  this : ((M e x).submatrix (⇑(Equiv.swap i j)) id).det = -(M e x).det;  a b : Fin 9  ⊢ M e (x ∘ ⇑(Equiv.swap (e i) (e j))) a b = (M e x).submatrix (⇑(Equiv.swap i j)) id a b -/ simp [M, h.swap_apply]
  have s2 (e : Fin 9 → Fin 18) (i j x) (h : ∀ a, e a ≠ i) (k : ∀ a, e a ≠ j) : M e (x ∘ Equiv.swap i j) = M e x := by
    simp [M, Equiv.swap_apply_def, h, k]
  have s3 (e e' : Fin 9 → Fin 18) (h : Injective e) (k : ∀ a b, e a ≠ e' b) (i j x) : M e (x ∘ Equiv.swap (e i) (e' j)) = (M e x).updateRow i (M e' x j) := by
    ext a b; /-> hb : Test fun y => b✝ ‖y‖;  b0 : b✝ 0 = 1;  b1 : ∀ (r : ℝ), 1 ≤ r → b✝ r = 0;  hp : p = fun y => b✝ ‖y - c‖;  a b : Fin 9  ⊢ M e (x ∘ ⇑(Equiv.swap (e i) (e' j))) a b = (M e x).updateRow i (M e' x j) a b -/ by_cases q : a = i <;> simp [M, Equiv.swap_apply_def, k, h.eq_iff, q]
  refine ⟨f, ⟨ft, ⟨fun i j n s x => ?_, fun j h x => ?_, fun x => ?_⟩, fun x h => ?_⟩, ?_⟩
  --> i j : Fin 18;  n : i ≠ j;  s : ↑i < 9 ↔ ↑j < 9;  x : Fin 18 → Space
  --> ⊢ f (x ∘ ⇑(Equiv.swap i j)) = -f x
  · simp only [f, pp]
    --> ⊢ (∏ i, p (x i)) * ((M u (x ∘ ⇑(Equiv.swap i j))).det * (M d (x ∘ ⇑(Equiv.swap i j))).det) = -((∏ i, p (x i)) * ((M u x).det * (M d x).det))
    rcases cs i with ⟨i, rfl⟩ | ⟨i, rfl⟩ <;> rcases cs j with ⟨j, rfl⟩ | ⟨j, rfl⟩
    --> i j : Fin 9;  n : u i ≠ u j;  s : ↑(u i) < 9 ↔ ↑(u j) < 9
    --> ⊢ (∏ i, p (x i)) * ((M u (x ∘ ⇑(Equiv.swap (u i) (u j)))).det * (M d (x ∘ ⇑(Equiv.swap (u i) (u j)))).det) = …
    · rw [s1 u ui _ _ _ n, s2 d _ _ _ (fun _ => (ud _ _).symm) (fun _ => (ud _ _).symm)]; /-> ⊢ (∏ i, p (x i)) * (-(M u x).det * (M d x).det) = -((∏ i, p (x i)) * ((M u x).det * (M d x).det)) -/ simp
    --> i j : Fin 9;  n : u i ≠ d j;  s : ↑(u i) < 9 ↔ ↑(d j) < 9
    --> ⊢ (∏ i, p (x i)) * ((M u (x ∘ ⇑(Equiv.swap (u i) (d j)))).det * (M d (x ∘ ⇑(Equiv.swap (u i) (d j)))).det) = …
    · exact (dl _ (s.1 (ul _))).elim
    --> i j : Fin 9;  n : d i ≠ u j;  s : ↑(d i) < 9 ↔ ↑(u j) < 9
    --> ⊢ (∏ i, p (x i)) * ((M u (x ∘ ⇑(Equiv.swap (d i) (u j)))).det * (M d (x ∘ ⇑(Equiv.swap (d i) (u j)))).det) = …
    · exact (dl _ (s.2 (ul _))).elim
    --> i j : Fin 9;  n : d i ≠ d j;  s : ↑(d i) < 9 ↔ ↑(d j) < 9
    --> ⊢ (∏ i, p (x i)) * ((M u (x ∘ ⇑(Equiv.swap (d i) (d j)))).det * (M d (x ∘ ⇑(Equiv.swap (d i) (d j)))).det) = …
    · rw [s1 d di _ _ _ n, s2 u _ _ _ (fun _ => ud _ _) (fun _ => ud _ _)]; /-> ⊢ (∏ i, p (x i)) * ((M u x).det * -(M d x).det) = -((∏ i, p (x i)) * ((M u x).det * (M d x).det)) -/ simp
  --> j : Fin 18;  h : 9 ≤ ↑j;  x : Fin 18 → Space  ⊢ f x = ∑ i with ↑i < 9, f (x ∘ ⇑(Equiv.swap i j))
  · rcases cs j with ⟨j, rfl⟩ | ⟨j, rfl⟩
    --> j : Fin 9;  h : 9 ≤ ↑(u j)  ⊢ f x = ∑ i with ↑i < 9, f (x ∘ ⇑(Equiv.swap i (u j)))
    · have := ul j; /-> this : ↑(u j) < 9 -/ omega
    --> j : Fin 9;  h : 9 ≤ ↑(d j)  ⊢ f x = ∑ i with ↑i < 9, f (x ∘ ⇑(Equiv.swap i (d j)))
    simp only [f, pp]
    --> ⊢ (∏ i, p (x i)) * ((M u x).det * (M d x).det) = ∑ x_1 with ↑x_1 < 9, (∏ i, p (x i)) * ((M u (x ∘ ⇑(Equiv.swap x_1 (d j)))).det * (M d (x ∘ ⇑(Equiv.swap x_1 (d j)))).det)
    rw [← mul_sum, exchange _ _ j, show ({i : Fin 18 | i.val < 9} : Finset _) = univ.image u by decide, sum_image ui.injOn]
    --> ⊢ (∏ i, p (x i)) * ∑ i, ((M u x).updateRow i (M d x j)).det * ((M d x).updateRow j (M u x i)).det = (∏ i, p (x i)) * ∑ x_1, (M u (x ∘ ⇑(Equiv.swap (u x_1) (d j)))).det * (M d (x ∘ ⇑(Equiv.swap (u x_1) (d j)))).det
    congr 1; refine sum_congr rfl fun i _ => ?_
    --> i : Fin 9;  x✝ : i ∈ univ
    --> ⊢ … = (M u (x ∘ ⇑(Equiv.swap (u i) (d j)))).det * (M d (x ∘ ⇑(Equiv.swap (u i) (d j)))).det
    rw [s3 u d ui ud, Equiv.swap_comm, s3 d u di fun _ _ => (ud _ _).symm]
  --> x : Fin 18 → Space  ⊢ f ((fun r => !₂[r.ofLp 0, r.ofLp 1, -r.ofLp 2]) ∘ x) = 1 * f x
  · have this (y) : p (Rf y) = p y := by simp only [hp, Rf_dist, Rf_fix (c := c) (by simp [c])]
    change f (Rf ∘ x) = _
    --> ⊢ f (Rf ∘ x) = 1 * f x
    simp only [f, comp_apply, this, one_mul]; /-> ⊢ (∏ x_1, p (x x_1)) * ((M u (Rf ∘ x)).det * (M d (Rf ∘ x)).det) = (∏ x_1, p (x x_1)) * ((M u x).det * (M d x).det) -/ simp [M, Rf]
  --> x : Config 18;  h : f x ≠ 0  ⊢ R ≤ ‖x‖
  · have a := (abs_le.1 (co_le (x 0 - c) 0)).1
    --> a : -‖x 0 - c‖ ≤ (x 0 - c).ofLp 0
    have b : (x 0 - c) 0 = x 0 0 - (R+1) := by simp [c]
    linarith [sp x h 0, (abs_le.1 (co_le (x 0) 0)).2, norm_le_pi_norm x 0]
  --> ⊢ 0 < ∫ (x : Config 18), f x ^ 2
  · let X (t : ℝ) : Config 18 := fun i => c + (t*i.val) • unit 1
    have pc := pt.continuous
    --> pc : Continuous p
    have : Continuous fun t => ∏ i, p (X t i) := by unfold X; /-> ⊢ Continuous fun t => ∏ i, p (c + (t * ↑↑i) • unit 1) -/ fun_prop
    obtain ⟨t, h0, h⟩ := ((this.continuousAt (x := 0)).eventually_ne (y := 0) (by simp [X, hp, b0])).exists_gt
    --> t : ℝ;  h0 : 0 < t;  h : ∏ i, p (X t i) ≠ 0
    have this (e) (k : Injective e) : (M e (X t)).det ≠ 0 := Matrix.det_vandermonde_ne_zero_iff.2 fun i j q => k (Fin.ext (by simpa [X, unit, h0.ne'] using q))
    exact sqpos ft (X t) (mul_ne_zero h (mul_ne_zero (this _ ui) (this _ di)))
lemma reg : Regular states := by
  obtain ⟨f, h, p⟩ := far_state 0
  --> f : Config 18 → ℝ;  h : Far 0 f;  p : 0 < ∫ (x : Config 18), f x ^ 2
  refine (regular_molecule _ _ _).restrict (h.1.admits h.2.1) p fun t f g _ _ a b => ⟨fun j h x => ?_, fun x => ?_⟩
  --> h✝ : Far 0 f✝;  p : 0 < ∫ (x : Config 18), f✝ x ^ 2;  t : ℝ;  g : Config 18 → ℝ;  x✝¹ : Test f
  --> x✝ : Test g;  a : PureSpin 9 f ∧ HasSign (fun r => !₂[r.ofLp 0, r.ofLp 1, -r.ofLp 2]) 1 f
  --> b : PureSpin 9 g ∧ HasSign (fun r => !₂[r.ofLp 0, r.ofLp 1, -r.ofLp 2]) 1 g;  j : Fin 18;  h : 9 ≤ ↑j
  --> x : Fin 18 → Space
  --> ⊢ (fun x => t * f x + g x) x = ∑ i with ↑i < 9, (fun x => t * f x + g x) (x ∘ ⇑(Equiv.swap i j))
  · simp only [sum_add_distrib, ← mul_sum, ← a.1 j h, ← b.1 j h]
  --> h : Far 0 f✝;  p : 0 < ∫ (x : Config 18), f✝ x ^ 2;  t : ℝ;  g : Config 18 → ℝ;  x✝¹ : Test f
  --> x✝ : Test g;  a : PureSpin 9 f ∧ HasSign (fun r => !₂[r.ofLp 0, r.ofLp 1, -r.ofLp 2]) 1 f
  --> b : PureSpin 9 g ∧ HasSign (fun r => !₂[r.ofLp 0, r.ofLp 1, -r.ofLp 2]) 1 g;  x : Fin 18 → Space
  --> ⊢ (fun x => t * f x + g x) ((fun r => !₂[r.ofLp 0, r.ofLp 1, -r.ofLp 2]) ∘ x) = 1 * (fun x => t * f x + g x) x
  · simp only [a.2 x, b.2 x, one_mul]
def Q (S : Particles N) (E : ℝ) (f g : Config N → ℝ) := form S f g - E * ∫ x, f x * g x
section
variable {S : Particles N} {E : ℝ} {f g : Config N → ℝ}
lemma Qs : Q S E f f = S.energy f - E * ∫ x, f x^2 := by simp [Q, form_self, sq]
lemma Qc : Q S E f g = Q S E g f := by rw [Q, Q, form_comm]; /-> ⊢ form S g f - E * ∫ (x : Config N), f x * g x = form S g f - E * ∫ (x : Config N), g x * f x -/ simp [mul_comm]
lemma Qm (c) : Q S E (fun x => c * f x) g = c * Q S E f g := by simp only [Q, form_const_mul, mul_assoc, integral_const_mul]; /-> ⊢ c * form S f g - E * (c * ∫ (a : Config N), f a * g a) = c * (form S f g - E * ∫ (x : Config N), f x * g x) -/ ring
lemma Qsum {ι} (hV : Weight S.potential) (s : Finset ι) {u : ι → Config N → ℝ} (h : ∀ i, Trial (u i)) (hg : Trial g) : Q S E (fun x => ∑ i ∈ s, u i x) g = ∑ i ∈ s, Q S E (u i) g := by
  have := form_sum hV s (fun _ => 1) (fun i _ => h i) hg
  --> this : form S (fun x => ∑ i ∈ s, 1 * u i x) g = ∑ i ∈ s, 1 * form S (u i) g
  simp only [one_mul] at this
  --> this : form S (fun x => ∑ x_1 ∈ s, u x_1 x) g = ∑ x ∈ s, form S (u x) g
  simp only [Q, this, sum_mul]; isplit; /-> ⊢ ∑ x ∈ s, form S (u x) g - E * ∑ i ∈ s, ∫ (a : Config N), u i a * g a = ∑ i ∈ s, (form S (u i) g - E * ∫ (x : Config N), u i x * g x) -/ simp [mul_sum]
lemma Qsub (hV : Weight S.potential) {u} (h : Trial f) (hu : Trial u) (hg : Trial g) : Q S E (fun x => f x - u x) g = Q S E f g - Q S E u g := by
  have := form_add hV (h.sub hu) hu hg
  --> this : form S (fun x => f x - u x + u x) g = form S (fun x => f x - u x) g + form S u g
  simp only [sub_add_cancel] at this
  --> this : form S (fun x => f x) g = form S (fun x => f x - u x) g + form S u g
  simp only [Q, sub_mul]; isplit; /-> ⊢ form S (fun x => f x - u x) g - E * ((∫ (a : Config N), f a * g a) - ∫ (a : Config N), u a * g a) = (form S f g - E * ∫ (x : Config N), f x * g x) - (form S u g - E * ∫ (x : Config N), u x * g x) -/ linarith
lemma sep (h : Config N → ℝ) (hc : Continuous h) (R) (a : ∀ x, f x ≠ 0 → h x ≤ R) (b : ∀ x, g x ≠ 0 → R+1 ≤ h x) : Q S E f g = 0 := by
  have this (x) : (f x = 0 ∧ ∀ v, pd v f x = 0) ∨ (g x = 0 ∧ ∀ v, pd v g x = 0) := by
    by_cases k : R < h x
    --> k : R < h x
    · exact .inl (van hc a k)
    --> k : ¬R < h x
    · exact .inr (van (h := fun x => -h x) hc.neg (fun x k => neg_le_neg (b x k)) (by linarith))
  have p (x) : f x * g x = 0 := by rcases this x with k | k <;> simp [k.1]
  have q (x v) : pd v f x * pd v g x = 0 := by rcases this x with k | k <;> simp [k.2]
  simp [Q, form, p, q]
end
lemma two {f g R E} (hf : Far 0 f) (s : ∀ x, f x ≠ 0 → ‖x‖ ≤ R) (hg : Far (R+1) g) (a : Q states E f f < 0) (b : Q states E g g < 0) : states.level 1 < E ∧ HasLevel states 1 := by
  have c : Q states E f g = 0 := sep _ continuous_norm R s hg.2.2
  have d : Q states E g f = 0 := Qc.trans c
  obtain ⟨e, e0, e1⟩ := exists_between (lt_min (neg_pos.2 a) (neg_pos.2 b))
  --> e : ℝ;  e0 : 0 < e;  e1 : e < min (-Q states E f f) (-Q states E g g)
  rw [lt_min_iff] at e1
  --> e1 : e < -Q states E f f ∧ e < -Q states E g g
  refine reg.level_lt (u := fun i => if i = 0 then f else g) (fun i _ => by split; exacts [hf.1.admits hf.2.1, hg.1.admits hg.2.1]) e0 fun x => ?_
  --> x : ℕ → ℝ
  unfold Q at *
  --> a : form states f f - E * ∫ (x : Config 18), f x * f x < 0
  --> b : form states g g - E * ∫ (x : Config 18), g x * g x < 0
  --> c : form states f g - E * ∫ (x : Config 18), f x * g x = 0
  --> d : form states g f - E * ∫ (x : Config 18), g x * f x = 0
  --> e1 : e < -(form states f f - E * ∫ (x : Config 18), f x * f x) ∧ e < -(form states g g - E * ∫ (x : Config 18), g x * g x)
  simp [sum_range_succ, sub_eq_zero.1 c, sub_eq_zero.1 d]
  --> ⊢ 0 ≤ x 0 * ((E * ∫ (x : Config 18), f x * f x) - form states f f - e) * x 0 + x 1 * ((E * ∫ (x : Config 18), g x * g x) - form states g g - e) * x 1
  nlinarith [mul_le_mul_of_nonneg_left e1.1.le (sq_nonneg (x 0)), mul_le_mul_of_nonneg_left e1.2.le (sq_nonneg (x 1))]
lemma lower : Claim 0 := by
  obtain ⟨f, hf, p⟩ := far_state 0
  --> f : Config 18 → ℝ;  hf : Far 0 f;  p : 0 < ∫ (x : Config 18), f x ^ 2
  obtain ⟨R, -, s⟩ := supp hf.1
  --> R : ℝ;  s : ∀ (x : Config 18), f x ≠ 0 → ‖x‖ ≤ R
  obtain ⟨g, hg, q⟩ := far_state (R+1)
  --> g : Config 18 → ℝ;  hg : Far (R + 1) g;  q : 0 < ∫ (x : Config 18), g x ^ 2
  obtain ⟨E, h⟩ := exists_gt (max (states.energy f / ∫ x, f x^2) (states.energy g / ∫ x, g x^2))
  --> E : ℝ
  --> h : max (states.energy f / ∫ (x : Config 18), f x ^ 2) (states.energy g / ∫ (x : Config 18), g x ^ 2) < E
  rw [max_lt_iff, div_lt_iff₀ p, div_lt_iff₀ q] at h
  --> h : states.energy f < E * ∫ (x : Config 18), f x ^ 2 ∧ states.energy g < E * ∫ (x : Config 18), g x ^ 2
  have := (two (E := E) hf s hg (by rw [Qs]; linarith) (by rw [Qs]; linarith)).2
  --> this : HasLevel states 1
  refine sub_nonneg.2 (le_level (D := fun f => Test f ∧ states.Allowed f) ⟨0, fun f h _ => ?_⟩ (fun _ a b => ⟨a, b⟩) (.inr this))
  --> hf : Far 0 f✝;  p : 0 < ∫ (x : Config 18), f✝ x ^ 2;  s : ∀ (x : Config 18), f✝ x ≠ 0 → ‖x‖ ≤ R
  --> h✝ : states.energy f✝ < E * ∫ (x : Config 18), f✝ x ^ 2 ∧ states.energy g < E * ∫ (x : Config 18), g x ^ 2
  --> h : (fun f => Test f ∧ states.Allowed f) f;  x✝ : 0 f = 0
  --> ⊢ 0 ≤ (fun f => form states f f - states.groundEnergy * ∫ (x : Config 18), f x ^ 2) f
  simpa [form_self] using reg.le_groundEnergy_iff.1 le_rfl f h.1 h.2
end W
end
end

-- Module K2
section
noncomputable section
namespace W
open QM Finset Function Filter Topology
variable {ψ F G : Config 18 → ℝ} {a : Config 17 → ℝ} {f : Space → ℝ} {E : ℝ}
def ins (i : Fin 18) (y : Space) (z : Config 17) : Config 18 := i.insertNth y z
def rm (i : Fin 18) (x : Config 18) : Config 17 := fun j => x (i.succAbove j)
@[simp] lemma ins1 (i y z) : ins i y z i = y := by simp [ins]
@[simp] lemma ins2 (i y z j) : ins i y z (i.succAbove j) = z j := by simp [ins]
@[simp] lemma ins3 (i y z) : rm i (ins i y z) = z := by ext1; /-> x✝ : Fin 17  ⊢ rm i (ins i y z) x✝ = z x✝ -/ simp [rm]
lemma ins4 (i y x) : ins i y (rm i x) = update x i y := Fin.insertNth_removeNth _ _ _
def red (i : Fin 18) (f : Space → ℝ) (ψ : Config 18 → ℝ) (z : Config 17) := ∫ y, f y * ψ (ins i y z)
@[fun_prop] lemma tred (h : Test ψ) (hf : Weight f) (i) : Test (red i f ψ) := h.reduce hf i
@[fun_prop] lemma rred (h : Rapid ψ) (hf : Weight f) (i) : Rapid (red i f ψ) := h.reduce hf i
lemma pred (h : Test ψ) (hf : Weight f) (i j k) : pd (unitOf j k) (red i f ψ) = red i f (pd (unitOf (i.succAbove j) k) ψ) := pd_reduce h hf i j k
def IL (i : Fin 18) : Config 18 ≃L[ℝ] Space × Config 17 := LinearEquiv.toContinuousLinearEquiv
  { toFun := fun x => (x i, rm i x), invFun := fun p => ins i p.1 p.2, map_add' := fun _ _ => rfl, map_smul' := fun _ _ => rfl, left_inv := fun x => by simp [ins4], right_inv := fun x => by simp }
lemma IL1 (i y z) : ins i y z = (IL i).symm (y,z) := rfl
lemma tten (hf : Trial f) (ha : Trial a) (i) : Trial fun x : Config 18 => f (x i) * a (rm i x) := (hf.tensor ha).comp (.equiv (IL i))
lemma rten (hf : Rapid f) (ha : Rapid a) (i) : Rapid fun x : Config 18 => f (x i) * a (rm i x) := (hf.tensor ha).comp (.equiv (IL i))
lemma ty (h : Test ψ) (i z) : Test fun y => ψ (ins i y z) := by simpa only [← ins4, ins3] using tsl h (ins i 0 z) i
lemma tz (h : Test ψ) (i y) : Test fun z => ψ (ins i y z) := by
  obtain ⟨R, -, s⟩ := supp h
  --> R : ℝ;  s : ∀ (x : Config 18), ψ x ≠ 0 → ‖x‖ ≤ R
  exact ofsupp (h.smooth.comp ((IL i).symm.contDiff.comp (contDiff_const.prodMk contDiff_id))) R fun z k => (Reduce.norm_le i y z).2.trans (s _ k)
@[fun_prop] lemma orm (i) : Onto (rm i) := ⟨.pi fun j => .proj (i.succAbove j), 0, .inr fun z => ⟨ins i 0 z, ins3 i 0 z⟩, fun x => (add_zero _).symm⟩
@[fun_prop] lemma crm (i) : ContDiff ℝ (⊤ : ℕ∞) (rm i) := by unfold rm; /-> ⊢ ContDiff ℝ ↑⊤ fun x j => x (i.succAbove j) -/ fun_prop
lemma mp (i) : MeasurePreserving (fun p : Space × Config 17 => ins i p.1 p.2) (volume.prod volume) volume := (volume_preserving_piFinSuccAbove (fun _ => Space) i).symm
lemma fz (h : Integrable F) (i) : Integrable (fun z => ∫ y, F (ins i y z)) ∧ ∫ x, F x = ∫ z, ∫ y, F (ins i y z) :=
  ⟨((mp i).integrable_comp_of_integrable h).integral_prod_right, integral_insertNth h i⟩
lemma fy (h : Integrable F) (i) : Integrable (fun y => ∫ z, F (ins i y z)) ∧ ∫ x, F x = ∫ y, ∫ z, F (ins i y z) :=
  have k := (mp i).integrable_comp_of_integrable h
  ⟨k.integral_prod_left, (fz h i).2.trans (integral_integral_swap (f := fun y z => F (ins i y z)) k).symm⟩
lemma pdi {i y z} (h : DifferentiableAt ℝ F (ins i y z)) : (∀ k, pd (unitOf i k) F (ins i y z) = pd (unit k) (fun y => F (ins i y z)) y) ∧
    ∀ j k, pd (unitOf (i.succAbove j) k) F (ins i y z) = pd (unitOf j k) (fun z => F (ins i y z)) z := by
  constructor
  --> ⊢ ∀ (k : Fin 3), pd (unitOf i k) F (ins i y z) = pd (unit k) (fun y => F (ins i y z)) y
  · intro k
    --> k : Fin 3
    have : HasFDerivAt (fun y => F (ins i y z)) _ y := h.hasFDerivAt.comp y ((IL i).symm.hasFDerivAt.comp y (hasFDerivAt_prodMk_left y z))
    --> this : HasFDerivAt (fun y => F (ins i y z)) (fderiv ℝ F (ins i y z) ∘SL ↑(IL i).symm ∘SL ContinuousLinearMap.inl ℝ Space (Config 17)) y
    rw [pd, pd, this.fderiv]; refine congrArg (fderiv ℝ F (ins i y z)) (?_ : _ = ins i (unit k) 0)
    --> ⊢ unitOf i k = ins i (unit k) 0
    ext1 l; /-> l : Fin 18  ⊢ unitOf i k l = ins i (unit k) 0 l -/ rcases i.eq_self_or_eq_succAbove l with rfl | ⟨l, rfl⟩ <;> simp [unitOf]
  --> ⊢ ∀ (j : Fin 17) (k : Fin 3), pd (unitOf (i.succAbove j) k) F (ins i y z) = pd (unitOf j k) (fun z => F (ins i y z)) z
  · intro j k
    --> j : Fin 17;  k : Fin 3
    have : HasFDerivAt (fun z => F (ins i y z)) _ z := h.hasFDerivAt.comp z ((IL i).symm.hasFDerivAt.comp z (hasFDerivAt_prodMk_right y z))
    --> this : HasFDerivAt (fun z => F (ins i y z)) (fderiv ℝ F (ins i y z) ∘SL ↑(IL i).symm ∘SL ContinuousLinearMap.inr ℝ Space (Config 17)) z
    rw [pd, pd, this.fderiv]; refine congrArg (fderiv ℝ F (ins i y z)) (?_ : _ = ins i 0 (unitOf j k))
    --> ⊢ unitOf (i.succAbove j) k = ins i 0 (unitOf j k)
    ext1 l; /-> l : Fin (17 + 1)  ⊢ unitOf (i.succAbove j) k l = ins i 0 (unitOf j k) l -/ rcases i.eq_self_or_eq_succAbove l with rfl | ⟨l, rfl⟩ <;> simp [unitOf, Pi.single_apply]
def ion := molecule 17 0 nuclei
@[fun_prop] lemma wi : Weight ion.potential := Weight.molecule _ _
@[fun_prop] lemma ws : Weight states.potential := reg.weight
def Vn (y : Space) := (nuclei.map fun n => n.1 / ‖y-n.2‖).sum
@[fun_prop] lemma wn : Weight Vn := by unfold Vn; /-> ⊢ Weight fun y => (List.map (fun n => n.1 / ‖y - n.2‖) nuclei).sum -/ fun_prop
def Vz (g : ℝ) (z : Config 17) (y : Space) := ∑ j, 1/‖y-z j‖ - Vn y + g
@[fun_prop] lemma wz (g z) : Weight (Vz g z) := by unfold Vz; /-> ⊢ Weight fun y => ∑ j, 1 / ‖y - z j‖ - Vn y + g -/ fun_prop
lemma half {N} (x : Config N) : ∑ i, ∑ j ∈ Iio i, 1/‖x i-x j‖ = (∑ i, ∑ j, 1/‖x i-x j‖)/2 := …  -- left out, as it's much like another proof
lemma pot (g i y z) : states.potential (ins i y z) = ion.potential z + Vz g z y - g := by
  simp only [states, ion, Particles.restrict, molecule, coulomb, sum_sub_distrib, half, Vz, Vn]
  --> ⊢ (∑ i_1, ∑ j, 1 / ‖ins i y z i_1 - ins i y z j‖) / 2 - ∑ x, (List.map (fun n => n.1 / ‖ins i y z x - n.2‖) nuclei).sum + nuclearRepulsion nuclei = (∑ i, ∑ j, 1 / ‖z i - z j‖) / 2 - ∑ x, (List.map (fun n => n.1 / ‖z x - n.2‖) nuclei).sum + nuclearRepulsion nuclei + (∑ j, 1 / ‖y - z j‖ - (List.map (fun n => n.1 / ‖y - n.2‖) nuclei).sum + g) - g
  simp only [Fin.sum_univ_succAbove _ i, ins1, ins2, sum_add_distrib, sub_self, norm_zero, norm_sub_rev _ y]; /-> ⊢ (1 / 0 + ∑ x, 1 / ‖y - z x‖ + (∑ x, 1 / ‖y - z x‖ + ∑ x, ∑ x_1, 1 / ‖z x - z x_1‖)) / 2 - (… + ∑ x, (List.map (fun n => n.1 / ‖z x - n.2‖) nuclei).sum) + nuclearRepulsion nuclei = (∑ x, ∑ x_1, 1 / ‖z x - z x_1‖) / 2 - ∑ x, (List.map (fun n => n.1 / ‖z x - n.2‖) nuclei).sum + nuclearRepulsion nuclei + (∑ x, 1 / ‖y - z x‖ - (List.map (fun n => n.1 / ‖y - n.2‖) nuclei).sum + g) - g -/ ring
lemma Qe {N} {S : Particles N} (m : ∀ i, S.mass i = 1) (hV : Weight S.potential) {f g} (a : Trial f) (b : Trial g) : Q S E f g = ∫ x, ∑ j, ∑ k, pd (unitOf j k) f x * pd (unitOf j k) g x/2 + (S.potential x-E)*(f x*g x) := by
  rw [Q, form, ← integral_const_mul, ← integral_sub (by fun_prop) (by fun_prop)]; simp only [m, mul_one]; /-> ⊢ ∫ (a : Config N), ∑ x, ∑ x_1, pd (unitOf x x_1) f a * pd (unitOf x x_1) g a / 2 + S.potential a * (f a * g a) - E * (f a * g a) = … -/ exact icongr fun x => by ring
lemma split (hF : Trial F) (hG : Test G) (i E g) (h : ∀ y, Trial fun z => F (ins i y z)) :
    Integrable (fun y => Q ion (E+g) (fun z => F (ins i y z)) fun z => G (ins i y z)) ∧
    Integrable (fun z => form₁ (Vz g z) (fun y => F (ins i y z)) fun y => G (ins i y z)) ∧
    Q states E F G = (∫ y, Q ion (E+g) (fun z => F (ins i y z)) fun z => G (ins i y z)) + ∫ z, form₁ (Vz g z) (fun y => F (ins i y z)) fun y => G (ins i y z) := by
  let A (x) := ∑ j, ∑ k, pd (unitOf (i.succAbove j) k) F x * pd (unitOf (i.succAbove j) k) G x/2 + (ion.potential (rm i x)-(E+g))*(F x*G x)
  let B (x) := ∑ k, pd (unitOf i k) F x * pd (unitOf i k) G x/2 + (states.potential x-ion.potential (rm i x)+g)*(F x*G x)
  have iA : Integrable A := by unfold A; /-> ⊢ Integrable (fun x => ∑ j, ∑ k, pd (unitOf (i.succAbove j) k) F x * pd (unitOf (i.succAbove j) k) G x / 2 + (ion.potential (rm i x) - (E + g)) * (F x * G x)) volume -/ fun_prop
  have iB : Integrable B := by unfold B; /-> ⊢ Integrable (fun x => ∑ k, pd (unitOf i k) F x * pd (unitOf i k) G x / 2 + (states.potential x - ion.potential (rm i x) + g) * (F x * G x)) volume -/ fun_prop
  have d := (mp i).quasiMeasurePreserving.ae hF.ae_differentiableAt
  --> d : ∀ᵐ (x : Space × Config 17) ∂volume.prod volume, DifferentiableAt ℝ F (ins i x.1 x.2)
  have a : (fun y => ∫ z, A (ins i y z)) =ᵐ[volume] fun y => Q ion (E+g) (fun z => F (ins i y z)) fun z => G (ins i y z) := by
    filter_upwards [Measure.ae_ae_of_ae_prod d] with y d
    --> y : Space;  d : ∀ᵐ (y_1 : Config 17), DifferentiableAt ℝ F (ins i y y_1)
    --> ⊢ ∫ (z : Config 17), A (ins i y z) = Q ion (E + g) (fun z => F (ins i y z)) fun z => G (ins i y z)
    rw [Qe (fun _ => rfl) wi (h y) (tz hG i y).trial]
    --> ⊢ ∫ (z : Config 17), A (ins i y z) = ∫ (x : Config 17), ∑ j, ∑ k, pd (unitOf j k) (fun z => F (ins i y z)) x * pd (unitOf j k) (fun z => G (ins i y z)) x / 2 + (ion.potential x - (E + g)) * (F (ins i y x) * G (ins i y x))
    exact integral_congr_ae (d.mono fun z d => by simp only [A, (pdi d).2, (pdi (hG.differentiable _)).2, ins3])
  have b : (fun z => ∫ y, B (ins i y z)) =ᵐ[volume] fun z => form₁ (Vz g z) (fun y => F (ins i y z)) fun y => G (ins i y z) := by
    filter_upwards [Measure.ae_ae_of_ae_prod (Measure.measurePreserving_swap.quasiMeasurePreserving.ae d)] with z d
    --> z : Config 17;  d : ∀ᵐ (y : Space), DifferentiableAt ℝ F (ins i (z, y).swap.1 (z, y).swap.2)
    --> ⊢ ∫ (y : Space), B (ins i y z) = form₁ (Vz g z) (fun y => F (ins i y z)) fun y => G (ins i y z)
    exact integral_congr_ae (d.mono fun y (d : DifferentiableAt ℝ F (ins i y z)) => by simp only [B, (pdi d).1, (pdi (hG.differentiable _)).1, ins3, pot g]; /-> y : Space;  d : DifferentiableAt ℝ F (ins i y z)  ⊢ ∑ x, pd (unit x) (fun y => F (ins i y z)) y * pd (unit x) (fun y => G (ins i y z)) y / 2 + (ion.potential z + Vz g z y - g - ion.potential z + g) * (F (ins i y z) * G (ins i y z)) = ∑ k, pd (unit k) (fun y => F (ins i y z)) y * pd (unit k) (fun y => G (ins i y z)) y / 2 + Vz g z y * (F (ins i y z) * G (ins i y z)) -/ ring)
  refine ⟨(fy iA i).1.congr a, (fz iB i).1.congr b, ?_⟩
  --> ⊢ Q states E F G = (∫ (y : Space), Q ion (E + g) (fun z => F (ins i y z)) fun z => G (ins i y z)) + ∫ (z : Config 17), form₁ (Vz g z) (fun y => F (ins i y z)) fun y => G (ins i y z)
  rw [← integral_congr_ae a, ← integral_congr_ae b, ← (fy iA i).2, ← (fz iB i).2, ← integral_add iA iB, Qe (fun _ => rfl) ws hF hG.trial]
  --> ⊢ ∫ (x : Config 18), ∑ j, ∑ k, pd (unitOf j k) F x * pd (unitOf j k) G x / 2 + (states.potential x - E) * (F x * G x) = ∫ (a : Config (17 + 1)), A a + B a
  exact icongr fun x => by simp only [A, B, Fin.sum_univ_succAbove _ i]; ring
lemma Qred (h : Test ψ) (hf : Trial f) (ha : Test a) (i E) : Integrable (fun y => f y * Q ion E a fun z => ψ (ins i y z)) ∧ ∫ y, f y * Q ion E a (fun z => ψ (ins i y z)) = Q ion E a (red i f ψ) := by
  have r : Tempered (rm i) := by unfold rm; /-> ⊢ Tempered fun x j => x (i.succAbove j) -/ fun_prop
  have sa : Slow a := ha.rapid.slow
  have sf : Slow f := hf.rapid.slow
  have sp (v) : Slow (pd v a) := by fun_prop
  let A (x : Config 18) := ∑ j, ∑ k, pd (unitOf j k) a (rm i x) * (f (x i) * pd (unitOf (i.succAbove j) k) ψ x)/2 + (ion.potential (rm i x)-E)*(a (rm i x)*(f (x i) * ψ x))
  have iA : Integrable A := by unfold A; /-> ⊢ Integrable (fun x => ∑ j, ∑ k, pd (unitOf j k) a (rm i x) * (f (x i) * pd (unitOf (i.succAbove j) k) ψ x) / 2 + (ion.potential (rm i x) - E) * (a (rm i x) * (f (x i) * ψ x))) volume -/ fun_prop
  have e (y) : ∫ z, A (ins i y z) = f y * Q ion E a fun z => ψ (ins i y z) := by
    rw [Qe (fun _ => rfl) wi ha.trial (tz h i y).trial, ← integral_const_mul]
    --> ⊢ ∫ (z : Config 17), A (ins i y z) = ∫ (a_1 : Config 17), f y * (∑ j, ∑ k, pd (unitOf j k) a a_1 * pd (unitOf j k) (fun z => ψ (ins i y z)) a_1 / 2 + (ion.potential a_1 - E) * (a a_1 * ψ (ins i y a_1)))
    refine icongr fun z => ?_
    --> z : Config 17
    --> ⊢ A (ins i y z) = f y * (∑ j, ∑ k, pd (unitOf j k) a z * pd (unitOf j k) (fun z => ψ (ins i y z)) z / 2 + (ion.potential z - E) * (a z * ψ (ins i y z)))
    simp only [A, ins1, ins3, (pdi (h.differentiable _)).2, mul_add, mul_sum, mul_div_assoc, mul_left_comm (f y)]
  simp only [← e]; refine ⟨(fy iA i).1, ?_⟩
  --> ⊢ ∫ (y : Space) (z : Config 17), A (ins i y z) = Q ion E a (red i f ψ)
  have wf : Weight f := sf.weight
  rw [← (fy iA i).2, (fz iA i).2, Qe (fun _ => rfl) wi ha.trial (tred h wf i).trial]
  --> ⊢ ∫ (z : Config 17) (y : Space), A (ins i y z) = ∫ (x : Config 17), ∑ j, ∑ k, pd (unitOf j k) a x * pd (unitOf j k) (red i f ψ) x / 2 + (ion.potential x - E) * (a x * red i f ψ x)
  refine icongr fun z => ?_
  --> z : Config 17
  --> ⊢ ∫ (y : Space), A (ins i y z) = ∑ j, ∑ k, pd (unitOf j k) a z * pd (unitOf j k) (red i f ψ) z / 2 + (ion.potential z - E) * (a z * red i f ψ z)
  simp only [A, ins1, ins3, pred h wf, red]
  --> ⊢ ∫ (y : Space), ∑ x, ∑ x_1, pd (unitOf x x_1) a z * (f y * pd (unitOf (i.succAbove x) x_1) ψ (ins i y z)) / 2 + (ion.potential z - E) * (a z * (f y * ψ (ins i y z))) = ∑ x, ∑ x_1, (pd (unitOf x x_1) a z * ∫ (y : Space), f y * pd (unitOf (i.succAbove x) x_1) ψ (ins i y z)) / 2 + (ion.potential z - E) * (a z * ∫ (y : Space), f y * ψ (ins i y z))
  have t1 : Integrable fun y => f y * ψ (ins i y z) := (wf.mul_rapid (ty h i z).rapid).integrable
  have t2 (v) : Integrable fun y => f y * pd v ψ (ins i y z) := (wf.mul_rapid (ty (h.pd v) i z).rapid).integrable
  have t3 (j k) := ((t2 (unitOf (i.succAbove j) k)).const_mul (pd (unitOf j k) a z)).div_const 2
  --> t3 : ∀ (j : Fin 17) (k : Fin 3), Integrable (fun x => pd (unitOf j k) a z * (f x * pd (unitOf (i.succAbove j) k) ψ (ins i x z)) / 2) volume
  have t4 (j) := integrable_finsetSum univ fun k _ => t3 j k
  --> t4 : ∀ (j : Fin 17), Integrable (fun a_1 => ∑ i_1, pd (unitOf j i_1) a z * (f a_1 * pd (unitOf (i.succAbove j) i_1) ψ (ins i a_1 z)) / 2) volume
  rw [integral_add (integrable_finsetSum _ fun j _ => t4 j) ((t1.const_mul _).const_mul _), integral_finsetSum _ fun j _ => t4 j]
  --> ⊢ (∑ i_1, ∫ (a_1 : Space), ∑ i_2, pd (unitOf i_1 i_2) a z * (f a_1 * pd (unitOf (i.succAbove i_1) i_2) ψ (ins i a_1 z)) / 2) + ∫ (a_1 : Space), (ion.potential z - E) * (a z * (f a_1 * ψ (ins i a_1 z))) = …
  simp only [fun j => integral_finsetSum univ fun k _ => t3 j k, integral_div, integral_const_mul]
lemma flat {e : ℝ} (he : 0 < e) : ∃ (b : ℝ → ℝ) (L : ℝ), Test (fun y : Space => b ‖y‖) ∧ (∀ r, b r ≠ 0 → r ≤ L) ∧ 0 < ∫ y : Space, b ‖y‖^2 ∧ ∫ y, gradSq (fun y => b ‖y‖) y ≤ e * ∫ y : Space, b ‖y‖^2 := by
  obtain ⟨b, hb, b0, b1⟩ := bump
  --> b : ℝ → ℝ;  hb : Test fun y => b ‖y‖;  b0 : b 0 = 1;  b1 : ∀ (r : ℝ), 1 ≤ r → b r = 0
  have p := sqpos hb 0 (by simp [b0])
  --> p : 0 < ∫ (x : Space), b ‖x‖ ^ 2
  obtain ⟨t, t0, ht⟩ := ((by fun_prop : ContinuousAt (fun t : ℝ => t^2 * ∫ y, gradSq (fun y => b ‖y‖) y) 0).eventually (gt_mem_nhds (by simpa using mul_pos he p : _ < e * ∫ y : Space, b ‖y‖^2))).exists_gt
  --> t : ℝ;  t0 : 0 < t
  --> ht : t ^ 2 * ∫ (y : Space), gradSq (fun y => b ‖y‖) y < e * ∫ (y : Space), b ‖y‖ ^ 2
  have s := similarity₁ (.refl ℝ Space) 0 t0
  --> s : ∀ (f : Space → ℝ), ∫ (y : Space), f (t • (LinearIsometryEquiv.refl ℝ Space) y + 0) = (∫ (y : Space), f y) / t ^ 3 ∧ (Test f → Test fun y => f (t • (LinearIsometryEquiv.refl ℝ Space) y + 0)) ∧ ∀ (y : Space), gradSq (fun y => f (t • (LinearIsometryEquiv.refl ℝ Space) y + 0)) y = t ^ 2 * gradSq f (t • (LinearIsometryEquiv.refl ℝ Space) y + 0)
  simp only [LinearIsometryEquiv.coe_refl, id, add_zero] at s
  --> s : ∀ (f : Space → ℝ), ∫ (y : Space), f (t • y) = (∫ (y : Space), f y) / t ^ 3 ∧ (Test f → Test fun y => f (t • y)) ∧ ∀ (y : Space), gradSq (fun y => f (t • y)) y = t ^ 2 * gradSq f (t • y)
  have n (y : Space) : t*‖y‖ = ‖t • y‖ := by simp [norm_smul, t0.le, abs_of_pos t0]
  refine ⟨fun r => b (t*r), 1/t, ?_⟩
  --> ⊢ (Test fun y => (fun r => b (t * r)) ‖y‖) ∧ (∀ (r : ℝ), (fun r => b (t * r)) r ≠ 0 → r ≤ 1 / t) ∧ 0 < ∫ (y : Space), (fun r => b (t * r)) ‖y‖ ^ 2 ∧ ∫ (y : Space), gradSq (fun y => (fun r => b (t * r)) ‖y‖) y ≤ e * ∫ (y : Space), (fun r => b (t * r)) ‖y‖ ^ 2
  simp only [n, (s fun y => b ‖y‖).2.2, integral_const_mul]
  --> ⊢ (Test fun y => b ‖t • y‖) ∧ (∀ (r : ℝ), b (t * r) ≠ 0 → r ≤ 1 / t) ∧ 0 < ∫ (y : Space), b ‖t • y‖ ^ 2 ∧ t ^ 2 * ∫ (a : Space), gradSq (fun y => b ‖y‖) (t • a) ≤ e * ∫ (y : Space), b ‖t • y‖ ^ 2
  rw [(s fun y => b ‖y‖^2).1, (s (gradSq _)).1]
  --> ⊢ (Test fun y => b ‖t • y‖) ∧ … ∧ 0 < (∫ (y : Space), b ‖y‖ ^ 2) / t ^ 3 ∧ t ^ 2 * ((∫ (y : Space), gradSq (fun y => b ‖y‖) y) / t ^ 3) ≤ e * ((∫ (y : Space), b ‖y‖ ^ 2) / t ^ 3)
  refine ⟨(s _).2.1 hb, fun r h => ?_, by positivity, ?_⟩
  --> r : ℝ;  h : b (t * r) ≠ 0  ⊢ r ≤ 1 / t
  · rw [le_div_iff₀' t0]; by_contra k; /-> k : ¬t * r ≤ 1  ⊢ False -/ exact h (b1 _ (by linarith))
  --> ⊢ t ^ 2 * ((∫ (y : Space), gradSq (fun y => b ‖y‖) y) / t ^ 3) ≤ e * ((∫ (y : Space), b ‖y‖ ^ 2) / t ^ 3)
  · simp only [← mul_div_assoc]; /-> ⊢ (t ^ 2 * ∫ (y : Space), gradSq (fun y => b ‖y‖) y) / t ^ 3 ≤ (e * ∫ (y : Space), b ‖y‖ ^ 2) / t ^ 3 -/ gcongr
lemma testten (hf : Test f) (ha : Test a) (i) : Test fun x : Config 18 => f (x i) * a (rm i x) := by
  obtain ⟨R, p, r⟩ := supp hf; obtain ⟨S, q, s⟩ := supp ha
  --> R : ℝ;  p : R > 0;  r : ∀ (x : Space), f x ≠ 0 → ‖x‖ ≤ R;  S : ℝ;  q : S > 0
  --> s : ∀ (x : Config 17), a x ≠ 0 → ‖x‖ ≤ S
  refine ofsupp ((hf.smooth.comp (contDiff_apply ℝ Space i)).mul (ha.smooth.comp (crm i))) (R+S) fun x h => (pi_norm_le_iff_of_nonneg (by positivity)).2 fun l => ?_
  --> x : Config 18;  h : f (x i) * a (rm i x) ≠ 0;  l : Fin 18  ⊢ ‖x l‖ ≤ R + S
  rcases i.eq_self_or_eq_succAbove l with rfl | ⟨l, rfl⟩
  --> h : f (x l) * a (rm l x) ≠ 0
  · linarith [r _ (left_ne_zero_of_mul h)]
  --> l : Fin 17  ⊢ ‖x (i.succAbove l)‖ ≤ R + S
  · exact (norm_le_pi_norm (rm i x) l).trans (by linarith [s _ (right_ne_zero_of_mul h)])
lemma Qten (hf : Test f) (ha : Test a) (i) {e : ℝ} (k : ∫ y, gradSq f y ≤ e * ∫ y, f y^2) (d : ∀ y z j, f y ≠ 0 → a z ≠ 0 → 1/‖y-z j‖ ≤ e/34) :
    Q states E (fun x => f (x i) * a (rm i x)) (fun x => f (x i) * a (rm i x)) ≤ (∫ y, f y^2) * Q ion (E-e) a a := by
  have t := testten hf ha i
  --> t : Test fun x => f (x i) * a (rm i x)
  rw [(split t.trial t i E (-e) fun y => (tz t i y).trial).2.2]
  --> ⊢ ((∫ (y : Space), Q ion (E + -e) (fun z => f (ins i y z i) * a (rm i (ins i y z))) fun z => f (ins i y z i) * a (rm i (ins i y z))) + ∫ (z : Config 17), form₁ (Vz (-e) z) (fun y => f (ins i y z i) * a (rm i (ins i y z))) fun y => f (ins i y z i) * a (rm i (ins i y z))) ≤ …
  simp only [ins1, ins3, Qm]
  --> ⊢ ((∫ (y : Space), f y * Q ion (E + -e) a fun z => f y * a z) + ∫ (z : Config 17), form₁ (Vz (-e) z) (fun y => f y * a z) fun y => f y * a z) ≤ …
  simp only [Qc (f := a) (g := fun z => _ * a z), Qm, ← mul_assoc, ← sq, integral_mul_const, ← sub_eq_add_neg]
  --> ⊢ ((∫ (a : Space), f a ^ 2) * Q ion (E - e) a a + …) ≤ (∫ (a : Space), f a ^ 2) * Q ion (E - e) a a
  refine add_le_of_nonpos_right (integral_nonpos fun z => ?_)
  --> z : Config 17  ⊢ (form₁ (Vz (-e) z) (fun y => f y * a z) fun y => f y * a z) ≤ 0 z
  simp only [mul_comm _ (a z), Pi.zero_apply]
  --> ⊢ (form₁ (Vz (-e) z) (fun y => a z * f y) fun y => a z * f y) ≤ 0
  rw [form₁_const_mul, form₁_comm, form₁_const_mul, ← mul_assoc, form₁_self (wz _ _) hf.trial]
  --> ⊢ a z * a z * ((∫ (x : Space), gradSq f x) / 2 + ∫ (x : Space), Vz (-e) z x * f x ^ 2) ≤ 0
  by_cases h : a z = 0
  --> h : a z = 0
  · simp [h]
  --> h : ¬a z = 0
  refine mul_nonpos_of_nonneg_of_nonpos (mul_self_nonneg _) ?_
  --> ⊢ (∫ (x : Space), gradSq f x) / 2 + ∫ (x : Space), Vz (-e) z x * f x ^ 2 ≤ 0
  have : ∫ y, Vz (-e) z y * f y^2 ≤ ∫ y, -e/2 * f y^2 := integral_mono (by fun_prop) (by fun_prop) fun y => by
    --> y : Space  ⊢ Vz (-e) z y * f y ^ 2 ≤ -e / 2 * f y ^ 2
    by_cases k : f y = 0
    --> k : f y = 0
    · simp [k]
    --> k : ¬f y = 0
    refine mul_le_mul_of_nonneg_right ?_ (sq_nonneg _)
    --> ⊢ Vz (-e) z y ≤ -e / 2
    have : 0 ≤ Vn y := by simp [Vn, nuclei]; /-> ⊢ 0 ≤ 5 / ‖y - !₂[-2.299, -0.48, 0]‖ + (6 / ‖y - !₂[0.822, -1.705, 0]‖ + (5 / ‖y - !₂[0.283, 2.228, 0]‖ + (‖y - !₂[3.11, -3.068, 0]‖⁻¹ + ‖y - !₂[2.037, 4.554, 0]‖⁻¹))) -/ positivity
    have := sum_le_sum fun j (_ : j ∈ univ) => d y z j k h
    --> this : ∑ i, 1 / ‖y - z i‖ ≤ ∑ i, e / 34
    simp only [sum_const, card_univ, Fintype.card_fin, nsmul_eq_mul, Nat.cast_ofNat] at this
    --> this : ∑ i, 1 / ‖y - z i‖ ≤ 17 * (e / 34)
    unfold Vz; /-> ⊢ ∑ j, 1 / ‖y - z j‖ - Vn y + -e ≤ -e / 2 -/ linarith
  rw [integral_const_mul] at this; /-> this : ∫ (y : Space), Vz (-e) z y * f y ^ 2 ≤ -e / 2 * ∫ (a : Space), f a ^ 2 -/ linarith
lemma hvz (hE : E < states.level 1) (a : Fin 18 × Bool → Config 17 → ℝ) (ha : ∀ p, Test (a p))
    (al : ∀ b : Bool → Space → ℝ, (∀ s y, b s (Rf y) = b (!s) y) → states.Allowed fun x => ∑ p, b p.2 (x p.1) * a p (rm p.1 x)) : 0 ≤ ∑ p, Q ion E (a p) (a p) := by
  by_contra! neg
  --> neg : ∑ p, Q ion E (a p) (a p) < 0  ⊢ False
  have e0 := sub_pos.2 hE
  --> e0 : 0 < states.level 1 - E
  generalize he : states.level 1 - E = e at e0
  --> e : ℝ;  he : states.level 1 - E = e;  e0 : 0 < e
  suffices h : ∀ R, ∃ f, Far R f ∧ Q states (states.level 1) f f < 0 by
    --> h : ∀ (R : ℝ), ∃ f, Far R f ∧ Q states (states.level 1) f f < 0
    obtain ⟨f, hf, p⟩ := h 0
    --> f : Config 18 → ℝ;  hf : Far 0 f;  p : Q states (states.level 1) f f < 0
    obtain ⟨R, -, s⟩ := supp hf.1
    --> R : ℝ;  s : ∀ (x : Config 18), f x ≠ 0 → ‖x‖ ≤ R
    obtain ⟨g, hg, q⟩ := h (R+1)
    --> g : Config 18 → ℝ;  hg : Far (R + 1) g;  q : Q states (states.level 1) g g < 0
    exact (two hf s hg p q).1.false
  intro R
  --> R : ℝ
  obtain ⟨b, L, hb, bl, bp, bk⟩ := flat e0
  --> b : ℝ → ℝ;  L : ℝ;  hb : Test fun y => b ‖y‖;  bl : ∀ (r : ℝ), b r ≠ 0 → r ≤ L
  --> bp : 0 < ∫ (y : Space), b ‖y‖ ^ 2
  --> bk : ∫ (y : Space), gradSq (fun y => b ‖y‖) y ≤ e * ∫ (y : Space), b ‖y‖ ^ 2
  choose S _ hS using fun p => supp (ha p)
  --> S : Fin 18 × Bool → ℝ;  h✝ : ∀ (p : Fin 18 × Bool), S p > 0
  --> hS : ∀ (p : Fin 18 × Bool) (x : Config 17), a p x ≠ 0 → ‖x‖ ≤ S p
  obtain ⟨T, hT⟩ := Finite.exists_le S
  --> T : ℝ;  hT : ∀ (i : Fin 18 × Bool), S i ≤ T
  let sg (s : Bool) : ℝ := if s then 1 else -1
  have sl (s) (y : Space) : sg s * y 2 ≤ ‖y‖ := by have := abs_le.1 (co_le y 2); /-> this : -‖y‖ ≤ y.ofLp 2 ∧ y.ofLp 2 ≤ ‖y‖ -/ cases s <;> simp [sg] <;> linarith
  have e1 : 0 < 34/e := by positivity
  obtain ⟨D, d1, d2, d3⟩ : ∃ D, R ≤ D ∧ 1 ≤ D ∧ T+1+34/e ≤ D := ⟨max R (max 1 (T+1+34/e)), by simp⟩
  let c (s) : Space := !₂[0,0,sg s*(D+L)]
  let B (s) (y : Space) := b ‖y-c s‖
  have tB (s) : Test (B s) := hb.comp (A := (· - c s)) (by fun_prop) (by fun_prop)
  have nB (s) : ∫ y, B s y^2 = ∫ y : Space, b ‖y‖^2 := integral_sub_right_eq_self (fun y : Space => b ‖y‖^2) _
  have sB (s y) (h : B s y ≠ 0) : D ≤ sg s * y 2 := by
    have := (sl (!s) _).trans (bl _ h); /-> this : (sg !s) * (y - c s).ofLp 2 ≤ L -/ cases s <;> simp [sg, c] at this ⊢ <;> linarith
  have sa (p z j) (h : a p z ≠ 0) : ‖z j‖ ≤ T := (norm_le_pi_norm z j).trans ((hS p z h).trans (hT p))
  let P (p : Fin 18 × Bool) (x : Config 18) := B p.2 (x p.1) * a p (rm p.1 x)
  have tP (p) : Test (P p) := testten (tB _) (ha p) _
  have tS := Test.sum univ fun p _ => tP p
  --> tS : Test fun x => ∑ i, P i x
  refine ⟨_, ⟨tS, al B fun s y => ?_, fun x h => ?_⟩, ?_⟩
  --> s : Bool;  y : Space  ⊢ B s (Rf y) = B (!s) y
  · simp only [B, Rf_dist]; /-> ⊢ b ‖y - Rf (c s)‖ = b ‖y - c !s‖ -/ cases s <;> simp [Rf, c, sg]
  --> x : Config 18;  h : ∑ i, P i x ≠ 0  ⊢ R ≤ ‖x‖
  · obtain ⟨p, -, h⟩ := exists_ne_zero_of_sum_ne_zero h
    --> p : Fin 18 × Bool;  h : P p x ≠ 0
    linarith [sB _ _ (left_ne_zero_of_mul h), sl p.2 (x p.1), norm_le_pi_norm x p.1]
  --> ⊢ (Q states (states.level 1) (fun x => ∑ i, P i x) fun x => ∑ i, P i x) < 0
  rw [Qsum ws _ (fun p => (tP p).trial) tS.trial]
  --> ⊢ (∑ i, Q states (states.level 1) (P i) fun x => ∑ i, P i x) < 0
  refine lt_of_le_of_lt ?_ (mul_neg_of_pos_of_neg bp neg)
  --> ⊢ … ≤ (∫ (y : Space), b ‖y‖ ^ 2) * ∑ p, Q ion E (a p) (a p)
  rw [mul_sum]; refine sum_le_sum fun p _ => ?_
  --> p : Fin 18 × Bool;  x✝ : p ∈ univ
  --> ⊢ (Q states (states.level 1) (P p) fun x => ∑ i, P i x) ≤ (∫ (y : Space), b ‖y‖ ^ 2) * Q ion E (a p) (a p)
  rw [Qc, Qsum ws _ (fun p => (tP p).trial) (tP p).trial, Fintype.sum_eq_single p]
  --> ⊢ Q states (states.level 1) (P p) (P p) ≤ (∫ (y : Space), b ‖y‖ ^ 2) * Q ion E (a p) (a p)
  · rw [← nB p.2, show E = states.level 1 - e by linarith]
    --> ⊢ Q states (states.level 1) (P p) (P p) ≤ (∫ (y : Space), B p.2 y ^ 2) * Q ion (states.level 1 - e) (a p) (a p)
    refine Qten (tB _) (ha p) _ ?_ fun y z j h k => ?_
    --> ⊢ ∫ (y : Space), gradSq (B p.2) y ≤ e * ∫ (y : Space), B p.2 y ^ 2
    · rw [nB]; refine le_trans (le_of_eq ?_) bk
      --> ⊢ ∫ (y : Space), gradSq (B p.2) y = ∫ (y : Space), gradSq (fun y => b ‖y‖) y
      rw [← integral_sub_right_eq_self (gradSq fun y => b ‖y‖) (c p.2)]
      --> ⊢ ∫ (y : Space), gradSq (B p.2) y = ∫ (x : Space), gradSq (fun y => b ‖y‖) (x - c p.2) ∂volume
      simp only [gradSq, ← pd_translate]; /-> ⊢ ∫ (y : Space), ∑ k, pd (unit k) (B p.2) y ^ 2 = ∫ (x : Space), ∑ x_1, pd (unit x_1) (fun y => b ‖y - c p.2‖) x ^ 2 ∂volume -/ rfl
    --> y : Space;  z : Config 17;  j : Fin 17;  h : B p.2 y ≠ 0;  k : a p z ≠ 0  ⊢ 1 / ‖y - z j‖ ≤ e / 34
    · rw [← one_div_div 34 e]; /-> ⊢ 1 / ‖y - z j‖ ≤ 1 / (34 / e) -/ exact one_div_le_one_div_of_le e1 (by linarith [sB _ _ h, sl p.2 y, sa p z j k, norm_sub_norm_le y (z j)])
  --> ⊢ ∀ (x : Fin 18 × Bool), x ≠ p → Q states (states.level 1) (P x) (P p) = 0
  · rintro ⟨j, t⟩ n; obtain ⟨i, s⟩ := p
    --> j : Fin 18;  t : Bool;  i : Fin 18;  s : Bool;  x✝ : (i, s) ∈ univ;  n : (j, t) ≠ (i, s)
    --> ⊢ Q states (states.level 1) (P (j, t)) (P (i, s)) = 0
    refine sep (fun x => sg s * x i 2) (by fun_prop) (D-1) (fun x h => ?_) fun x h => by simpa using sB _ _ (left_ne_zero_of_mul h)
    --> x : Config 18;  h : P (j, t) x ≠ 0  ⊢ sg s * (x i).ofLp 2 ≤ D - 1
    rcases j.eq_self_or_eq_succAbove i with rfl | ⟨l, rfl⟩
    --> n : (i, t) ≠ (i, s);  h : P (i, t) x ≠ 0
    · have := sB _ _ (left_ne_zero_of_mul h)
      --> this : D ≤ sg (i, t).2 * (x (i, t).1).ofLp 2
      cases s <;> cases t <;> simp [sg] at n this ⊢ <;> linarith
    --> l : Fin 17;  x✝ : (j.succAbove l, s) ∈ univ;  n : (j, t) ≠ (j.succAbove l, s)
    --> ⊢ sg s * (x (j.succAbove l)).ofLp 2 ≤ D - 1
    · exact (sl _ _).trans ((sa _ _ l (right_ne_zero_of_mul h)).trans (by linarith))
end W
end
end

-- Module K3
section
noncomputable section
namespace W
open QM Finset Function Filter Topology
variable {ψ : Config 18 → ℝ} {χ : Space → ℝ} {φ : ℕ → Space → ℝ} {E g : ℝ}
structure Cores (χ : Space → ℝ) (φ : ℕ → Space → ℝ) : Prop where
  sm : ContDiff ℝ (⊤ : ℕ∞) χ
  te : Tempered χ
  tr : ∀ A, Trial (φ A)
  e1 : ∀ y, χ (Rf y) = χ y
  e2 : ∀ A y, φ A (Rf y) = φ A y
  orth : ∀ A < 3, ∀ B < 3, ∫ y, φ A y * φ B y = if A = B then 1 else 0
def Ru (χ : Space → ℝ) (φ : ℕ → Space → ℝ) (u : Space → ℝ) (y : Space) := ∑ A ∈ range 3, φ A y * ∫ z, χ z * φ A z * u z
def Wu (χ : Space → ℝ) (φ : ℕ → Space → ℝ) (u : Space → ℝ) (y : Space) := χ y * (χ y * u y - Ru χ φ u y)
lemma Ru1 (C : Cores χ φ) (y) (s : Finset (Fin 18)) (u : Fin 18 → Space → ℝ) (h : ∀ i, Test (u i)) : Ru χ φ (fun z => ∑ i ∈ s, u i z) y = ∑ i ∈ s, Ru χ φ (u i) y := by
  have := C.te; have := C.tr
  --> this✝ : Tempered χ;  this : ∀ (A : ℕ), Trial (φ A)
  simp only [Ru, mul_sum]; isplit; simp only [mul_sum]; /-> ⊢ ∑ x ∈ range 3, ∑ i ∈ s, φ x y * ∫ (a : Space), χ a * φ x a * u i a = ∑ i ∈ s, ∑ A ∈ range 3, φ A y * ∫ (z : Space), χ z * φ A z * u i z -/ exact sum_comm
lemma Ru2 (u y) : Ru χ φ (fun z => -u z) y = -Ru χ φ u y := by simp [Ru, integral_neg]
lemma Ru3 (C : Cores χ φ) (u y) : Ru χ φ (fun z => u (Rf z)) y = Ru χ φ u y := sum_congr rfl fun A _ => by
  --> ⊢ φ A y * ∫ (z : Space), χ z * φ A z * (fun z => u (Rf z)) z = φ A y * ∫ (z : Space), χ z * φ A z * u z
  rw [← Rf_int]; /-> ⊢ φ A y * ∫ (y : Space), χ (Rf y) * φ A (Rf y) * (fun z => u (Rf z)) (Rf y) = … -/ simp [C.e1, C.e2]
lemma Ru4 (C : Cores χ φ) (u y) : Ru χ φ u (Rf y) = Ru χ φ u y := by simp [Ru, C.e2]
def RR (χ : Space → ℝ) (φ : ℕ → Space → ℝ) (ψ : Config 18 → ℝ) (x : Config 18) := ∑ i, ∑ A ∈ range 3, χ (x i) * φ A (x i) * red i (fun y => χ y * φ A y) ψ (rm i x)
def TT (χ : Space → ℝ) (φ : ℕ → Space → ℝ) (g : ℝ) (ψ : Config 18 → ℝ) (i z) := form₁ (Vz g z) (Wu χ φ fun y => ψ (ins i y z)) fun y => ψ (ins i y z)
lemma koop (C : Cores χ φ) (hE : E+g < states.level 1) (h : Test ψ) (al : states.Allowed ψ) :
    (∀ i, Integrable (TT χ φ g ψ i)) ∧ ∑ i, ∫ z, TT χ φ g ψ i z ≤ Q states E (fun x => (∑ i, χ (x i)^2) * ψ x) ψ - Q states E (RR χ φ ψ) ψ := by
  have te := C.te; have tr := C.tr
  --> te : Tempered χ;  tr : ∀ (A : ℕ), Trial (φ A)
  have tf (A) : Trial fun y => χ y * φ A y := by fun_prop
  obtain ⟨a, ea⟩ : ∃ a : Fin 18 → ℕ → Config 17 → ℝ, ∀ i A, a i A = red i (fun y => χ y * φ A y) ψ := ⟨_, fun _ _ => rfl⟩
  have ta (i A) : Test (a i A) := ea i A ▸ tred h (by fun_prop) i
  let θ (i y z) := χ y * ψ (ins i y z) - ∑ A ∈ range 3, φ A y * a i A z
  have tθ (i y) : Test (θ i y) := ((tz h i y).const_mul _).sub (by fun_prop)
  let D := Q ion (E+g)
  have lin (i y b) (hb : Test b) : D (θ i y) b = χ y * D b (fun z => ψ (ins i y z)) - ∑ A ∈ range 3, φ A y * D (a i A) b := by
    simp only [D, θ]; rw [Qsub wi ((tz h i y).const_mul _).trial (by fun_prop) hb.trial, Qsum wi _ (by fun_prop) hb.trial]; simp only [Qm]; /-> ⊢ χ y * Q ion (E + g) (fun x => ψ (ins i y x)) b - ∑ x ∈ range 3, φ x y * Q ion (E + g) (a i x) b = (χ y * Q ion (E + g) b fun x => ψ (ins i y x)) - ∑ x ∈ range 3, φ x y * Q ion (E + g) (a i x) b -/ rw [Qc]
  have pos (y) : 0 ≤ ∑ i, D (θ i y) (θ i y) + ∑ i, D (θ i (Rf y)) (θ i (Rf y)) := by
    have := hvz hE (fun p => θ p.1 (bif p.2 then y else Rf y)) (fun _ => tθ _ _) fun b hb => by
      --> b : Bool → Space → ℝ;  hb : ∀ (s : Bool) (y : Space), b s (Rf y) = b (!s) y
      --> ⊢ states.Allowed fun x => ∑ p, b p.2 (x p.1) * θ p.1 (bif p.2 then y else Rf y) (rm p.1 x)
      have := allowed_op h al (fun x u => b true x * (χ y * u y - Ru χ φ u y) + b false x * (χ (Rf y) * u (Rf y) - Ru χ φ u (Rf y)))
        (fun x s u k => by simp only [Ru1 C _ s u k, sum_add_distrib, ← mul_sum, sum_sub_distrib])
        (fun x u => by simp only [Ru2]; ring) (fun x u => by simp [hb, Ru3 C, Ru4 C, C.e1, add_comm])
      --> this : states.Allowed fun x => ∑ i, (b true (x i) * (χ y * (fun y => ψ (update x i y)) y - Ru χ φ (fun y => ψ (update x i y)) y) + b false (x i) * (χ (Rf y) * (fun y => ψ (update x i y)) (Rf y) - Ru χ φ (fun y => ψ (update x i y)) (Rf y)))
      simpa only [Fintype.sum_prod_type, Fintype.sum_bool, cond_true, cond_false, θ, ea, red, ins4, Ru] using this
    --> this : 0 ≤ ∑ p, Q ion (E + g) (θ p.1 (bif p.2 then y else Rf y)) (θ p.1 (bif p.2 then y else Rf y))
    simpa only [Fintype.sum_prod_type, Fintype.sum_bool, cond_true, cond_false, sum_add_distrib] using this
  let F (i) (x : Config 18) := χ (x i)^2 * ψ x - ∑ A ∈ range 3, χ (x i) * φ A (x i) * a i A (rm i x)
  have tR (i) := Trial.sum (range 3) fun A _ => tten (tf A) (ta i A).trial i
  --> tR : ∀ (i : Fin 18), Trial fun x => ∑ i_1 ∈ range 3, χ (x i) * φ i_1 (x i) * a i i_1 (rm i x)
  have tF (i) : Trial (F i) := Trial.sub (by fun_prop) (tR i)
  have eF (i y z) : F i (ins i y z) = χ y * θ i y z := by simp only [F, θ, ins1, ins3, mul_sub, mul_sum, sq, mul_assoc]
  have key (i) : Integrable (fun y => D (θ i y) (θ i y)) ∧ Integrable (TT χ φ g ψ i) ∧ Q states E (F i) ψ = (∫ y, D (θ i y) (θ i y)) + ∫ z, TT χ φ g ψ i z := by
    obtain ⟨p, q, r⟩ := split (tF i) h i E g fun y => by simp only [eF]; /-> y : Space  ⊢ Trial fun z => χ y * θ i y z -/ exact ((tθ i y).const_mul _).trial
    --> p : Integrable (fun y => Q ion (E + g) (fun z => F i (ins i y z)) fun z => ψ (ins i y z)) volume
    --> q : Integrable (fun z => form₁ (Vz g z) (fun y => F i (ins i y z)) fun y => ψ (ins i y z)) volume
    --> r : Q states E (F i) ψ = (∫ (y : Space), Q ion (E + g) (fun z => F i (ins i y z)) fun z => ψ (ins i y z)) + ∫ (z : Config 17), form₁ (Vz g z) (fun y => F i (ins i y z)) fun y => ψ (ins i y z)
    have e (z) : (fun y => F i (ins i y z)) = Wu χ φ fun y => ψ (ins i y z) := by simp only [eF, θ, ea]; /-> ⊢ (fun y => χ y * (χ y * ψ (ins i y z) - ∑ x ∈ range 3, φ x y * red i (fun y => χ y * φ x y) ψ z)) = Wu χ φ fun y => ψ (ins i y z) -/ rfl
    simp only [e] at q r; simp only [eF, Qm] at p r
    --> q : Integrable (fun z => form₁ (Vz g z) (Wu χ φ fun y => ψ (ins i y z)) fun y => ψ (ins i y z)) volume
    --> p : Integrable (fun y => χ y * Q ion (E + g) (θ i y) fun z => ψ (ins i y z)) volume
    --> r : Q states E (F i) ψ = (∫ (y : Space), χ y * Q ion (E + g) (θ i y) fun z => ψ (ins i y z)) + ∫ (z : Config 17), form₁ (Vz g z) (Wu χ φ fun y => ψ (ins i y z)) fun y => ψ (ins i y z)
    have o (A) (hA : A ∈ range 3) : Integrable (fun y => φ A y * D (a i A) (θ i y)) ∧ ∫ y, φ A y * D (a i A) (θ i y) = 0 := by
      have k := Qred h (tf A) (ta i A) i (E+g)
      --> k : Integrable (fun y => χ y * φ A y * Q ion (E + g) (a i A) fun z => ψ (ins i y z)) volume ∧ (∫ (y : Space), χ y * φ A y * Q ion (E + g) (a i A) fun z => ψ (ins i y z)) = Q ion (E + g) (a i A) (red i (fun y => χ y * φ A y) ψ)
      have this (y) : φ A y * D (a i A) (θ i y) = χ y * φ A y * Q ion (E+g) (a i A) (fun z => ψ (ins i y z)) - ∑ B ∈ range 3, φ A y * φ B y * D (a i B) (a i A) := by
        rw [show D (a i A) (θ i y) = D (θ i y) (a i A) from Qc, lin _ _ _ (ta i A)]; simp only [mul_sub, mul_sum, mul_assoc, D]; /-> ⊢ φ A y * (χ y * …) - ∑ i_1 ∈ range 3, φ A y * (φ i_1 y * Q ion (E + g) (a i i_1) (a i A)) = χ y * (φ A y * Q ion (E + g) (a i A) fun z => ψ (ins i y z)) - ∑ x ∈ range 3, φ A y * (φ x y * Q ion (E + g) (a i x) (a i A)) -/ ring
      simp only [this]; refine ⟨k.1.sub (by fun_prop), ?_⟩
      --> ⊢ ∫ (y : Space), (χ y * φ A y * Q ion (E + g) (a i A) fun z => ψ (ins i y z)) - ∑ B ∈ range 3, φ A y * φ B y * D (a i B) (a i A) = 0
      rw [integral_sub k.1 (by fun_prop), k.2, ← ea]; isplit
      --> ⊢ Q ion (E + g) (a i A) (a i A) - ∑ x ∈ range 3, (∫ (a : Space), φ A a * φ x a) * D (a i x) (a i A) = 0
      rw [sum_congr rfl fun B hB => by rw [C.orth A (mem_range.1 hA) B (mem_range.1 hB)]]; /-> ⊢ Q ion (E + g) (a i A) (a i A) - ∑ B ∈ range 3, (if A = B then 1 else 0) * D (a i B) (a i A) = 0 -/ simp [mem_range.1 hA, D]
    have io := integrable_finsetSum _ fun A hA => (o A hA).1
    --> io : Integrable (fun a_1 => ∑ i_1 ∈ range 3, φ i_1 a_1 * D (a i i_1) (θ i a_1)) volume
    simp only [fun y => lin i y _ (tθ i y)]
    --> ⊢ Integrable (fun y => (χ y * D (θ i y) fun z => ψ (ins i y z)) - ∑ A ∈ range 3, φ A y * D (a i A) (θ i y)) volume ∧ Integrable (TT χ φ g ψ i) volume ∧ Q states E (F i) ψ = (∫ (y : Space), (χ y * D (θ i y) fun z => ψ (ins i y z)) - ∑ A ∈ range 3, φ A y * D (a i A) (θ i y)) + ∫ (z : Config 17), TT χ φ g ψ i z
    refine ⟨p.sub io, q, ?_⟩
    --> ⊢ Q states E (F i) ψ = (∫ (y : Space), (χ y * D (θ i y) fun z => ψ (ins i y z)) - ∑ A ∈ range 3, φ A y * D (a i A) (θ i y)) + ∫ (z : Config 17), TT χ φ g ψ i z
    rw [integral_sub p io, integral_finsetSum _ fun A hA => (o A hA).1, sum_eq_zero fun A hA => (o A hA).2, sub_zero]; /-> ⊢ Q states E (F i) ψ = (∫ (a : Space), χ a * Q ion (E + g) (θ i a) fun z => ψ (ins i a z)) + ∫ (z : Config 17), TT χ φ g ψ i z -/ exact r
  refine ⟨fun i => (key i).2.1, ?_⟩
  --> ⊢ ∑ i, ∫ (z : Config 17), TT χ φ g ψ i z ≤ Q states E (fun x => (∑ i, χ (x i) ^ 2) * ψ x) ψ - Q states E (RR χ φ ψ) ψ
  have I := integrable_finsetSum univ fun i _ => (key i).1
  --> I : Integrable (fun a => ∑ i, D (θ i a) (θ i a)) volume
  have I' : Integrable fun y => ∑ i, D (θ i (Rf y)) (θ i (Rf y)) := RfI.measurePreserving.integrable_comp_of_integrable I
  have p := integral_nonneg (μ := volume) (f := fun y => ∑ i, D (θ i y) (θ i y) + ∑ i, D (θ i (Rf y)) (θ i (Rf y))) pos
  --> p : 0 ≤ ∫ (x : Space), ∑ i, D (θ i x) (θ i x) + ∑ i, D (θ i (Rf x)) (θ i (Rf x))
  rw [integral_add I I', Rf_int fun y => ∑ i, D (θ i y) (θ i y), integral_finsetSum _ fun i _ => (key i).1] at p
  --> p : 0 ≤ (∑ i, ∫ (a : Space), D (θ i a) (θ i a)) + ∑ i, ∫ (a : Space), D (θ i a) (θ i a)
  unfold RR; simp only [← ea]
  --> ⊢ … ≤ … - Q states E (fun x => ∑ x_1, ∑ x_2 ∈ range 3, χ (x x_1) * φ x_2 (x x_1) * a x_1 x_2 (rm x_1 x)) ψ
  rw [← Qsub ws (by fun_prop) (Trial.sum _ fun i _ => tR i) h.trial]
  --> ⊢ … ≤ Q states E (fun x => (∑ i, χ (x i) ^ 2) * ψ x - ∑ i, ∑ i_1 ∈ range 3, χ (x i) * φ i_1 (x i) * a i i_1 (rm i x)) ψ
  simp only [sum_mul, ← sum_sub_distrib]
  --> ⊢ … ≤ Q states E (fun x => ∑ x_1, (χ (x x_1) ^ 2 * ψ x - ∑ i ∈ range 3, χ (x x_1) * φ i (x x_1) * a x_1 i (rm x_1 x))) ψ
  rw [Qsum ws _ tF h.trial]; simp only [fun i => (key i).2.2, sum_add_distrib]; /-> ⊢ … ≤ (∑ x, ∫ (y : Space), D (θ x y) (θ x y)) + ∑ i, ∫ (z : Config 17), TT χ φ g ψ i z -/ linarith

local notation "Fn" => (Config 18 → ℝ)
def Bd (l : Filter Fn) (F : Fn → Fn) := ∃ C, ∀ᶠ ψ in l, Rapid (F ψ) ∧ ∫ x, F ψ x^2 ≤ C
def Hb (l : Filter Fn) (F : Fn → Fn) := (∀ᶠ ψ in l, Trial (F ψ)) ∧ Bd l F ∧ ∀ i k, Bd l fun ψ => pd (unitOf i k) (F ψ)
variable {l : Filter Fn} {F G H : Fn → Fn}
lemma Bd.dom (a : Bd l F) (b : Bd l G) {c : ℝ} (h : ∀ᶠ ψ in l, Rapid (H ψ) ∧ ∀ᵐ x, |H ψ x| ≤ c*(|F ψ x|+|G ψ x|)) : Bd l H := by
  obtain ⟨A, a⟩ := a; obtain ⟨B, b⟩ := b
  --> A : ℝ;  a : ∀ᶠ (ψ : Config 18 → ℝ) in l, Rapid (F ψ) ∧ ∫ (x : Config 18), F ψ x ^ 2 ≤ A;  B : ℝ
  --> b : ∀ᶠ (ψ : Config 18 → ℝ) in l, Rapid (G ψ) ∧ ∫ (x : Config 18), G ψ x ^ 2 ≤ B
  use 2*c^2*(A+B); filter_upwards [a, b, h] with ψ ⟨a1, a⟩ ⟨b1, b⟩ ⟨h1, h⟩
  --> ψ : Config 18 → ℝ;  a1 : Rapid (F ψ);  a : ∫ (x : Config 18), F ψ x ^ 2 ≤ A;  b1 : Rapid (G ψ)
  --> b : ∫ (x : Config 18), G ψ x ^ 2 ≤ B;  h1 : Rapid (H ψ)
  --> h : ∀ᵐ (x : Config 18), |H ψ x| ≤ c * (|F ψ x| + |G ψ x|)
  --> ⊢ Rapid (H ψ) ∧ ∫ (x : Config 18), H ψ x ^ 2 ≤ 2 * c ^ 2 * (A + B)
  generalize F ψ = f at *; generalize G ψ = g at *; generalize H ψ = k at *
  --> f : Config 18 → ℝ;  a1 : Rapid f;  a : ∫ (x : Config 18), f x ^ 2 ≤ A;  g : Config 18 → ℝ
  --> b1 : Rapid g;  b : ∫ (x : Config 18), g x ^ 2 ≤ B;  k : Config 18 → ℝ;  h1 : Rapid k
  --> h : ∀ᵐ (x : Config 18), |k x| ≤ c * (|f x| + |g x|)
  --> ⊢ Rapid k ∧ ∫ (x : Config 18), k x ^ 2 ≤ 2 * c ^ 2 * (A + B)
  have : ∫ x, k x^2 ≤ ∫ x, 2*c^2*(f x^2+g x^2) := integral_mono_ae (by fun_prop) (by fun_prop) (h.mono fun x h => by
    --> x : Config 18;  h : |k x| ≤ c * (|f x| + |g x|)
    --> ⊢ (fun x => k x ^ 2) x ≤ (fun x => 2 * c ^ 2 * (f x ^ 2 + g x ^ 2)) x
    simp only; rw [← sq_abs (k x), ← sq_abs (f x), ← sq_abs (g x)]
    --> ⊢ |k x| ^ 2 ≤ 2 * c ^ 2 * (|f x| ^ 2 + |g x| ^ 2)
    nlinarith [pow_le_pow_left₀ (abs_nonneg _) h 2, sq_nonneg (c*(|f x|-|g x|))])
  isplit at this; /-> this : ∫ (x : Config 18), k x ^ 2 ≤ 2 * c ^ 2 * ((∫ (a : Config 18), f a ^ 2) + ∫ (a : Config 18), g a ^ 2) -/ exact ⟨h1, this.trans (by gcongr)⟩
lemma Hb.sum {ι} (s : Finset ι) {F : ι → Fn → Fn} (h : ∀ i, Hb l (F i)) : Hb l fun ψ x => ∑ i ∈ s, F i ψ x := by
  classical
  induction s using Finset.induction with
  --> ⊢ Hb l fun ψ x => ∑ i ∈ ∅, F i ψ x
  | empty => exact ⟨.of_forall fun _ => by simpa using Trial.zero, ⟨0, .of_forall fun _ => by simpa using Rapid.zero⟩, fun i k => ⟨0, .of_forall fun _ => ⟨by simp only [sum_empty]; fun_prop, by simp [pd_const]⟩⟩⟩
  | insert j s n b =>
    --> j : ι;  n : j ∉ s;  b : Hb l fun ψ x => ∑ i ∈ s, F i ψ x  ⊢ Hb l fun ψ x => ∑ i ∈ insert j s, F i ψ x
    simp only [sum_insert n]; have a := h j
    --> a : Hb l (F j)  ⊢ Hb l fun ψ x => F j ψ x + ∑ i ∈ s, F i ψ x
    have t := a.1.and b.1
    --> t : ∀ᶠ (x : Config 18 → ℝ) in l, Trial (F j x) ∧ Trial ((fun ψ x => ∑ i ∈ s, F i ψ x) x)
    refine ⟨t.mono fun _ k => k.1.add k.2, a.2.1.dom b.2.1 (c := 1) (t.mono fun _ k => ⟨(k.1.add k.2).rapid, .of_forall fun x => by simpa using abs_add_le _ _⟩), fun i k => (a.2.2 i k).dom (b.2.2 i k) (c := 1) (t.mono fun _ k => ⟨Rapid.pd (k.1.add k.2) _, ?_⟩)⟩
    --> i : Fin 18;  k✝ : Fin 3;  x✝ : Config 18 → ℝ
    --> k : Trial (F j x✝) ∧ Trial ((fun ψ x => ∑ i ∈ s, F i ψ x) x✝)
    --> ⊢ ∀ᵐ (x : Config 18), |pd (unitOf i k✝) ((fun ψ x => F j ψ x + ∑ i ∈ s, F i ψ x) x✝) x| ≤ 1 * (|pd (unitOf i k✝) (F j x✝) x| + |pd (unitOf i k✝) ((fun ψ x => ∑ i ∈ s, F i ψ x) x✝) x|)
    filter_upwards [k.1.ae_differentiableAt, k.2.ae_differentiableAt] with x p q
    --> x : Config 18;  p : DifferentiableAt ℝ (F j x✝) x
    --> q : DifferentiableAt ℝ (fun x => ∑ i ∈ s, F i x✝ x) x
    --> ⊢ |pd (unitOf i k✝) (fun x => F j x✝ x + ∑ i ∈ s, F i x✝ x) x| ≤ 1 * (|pd (unitOf i k✝) (F j x✝) x| + |pd (unitOf i k✝) (fun x => ∑ i ∈ s, F i x✝ x) x|)
    rw [pd_add p q]; /-> ⊢ |pd (unitOf i k✝) (F j x✝) x + …| ≤ 1 * (|pd (unitOf i k✝) (F j x✝) x| + |pd (unitOf i k✝) (fun x => ∑ i ∈ s, F i x✝ x) x|) -/ simpa using abs_add_le _ _
lemma kin {f : Fn} (h : Trial f) : ∑ i, ∫ x, gradSqOf i f x = ∑ i, ∑ k, ∫ x, pd (unitOf i k) f x^2 := by unfold gradSqOf; /-> ⊢ ∑ i, ∫ (x : Config 18), ∑ k, pd (unitOf i k) f x ^ 2 = ∑ i, ∑ k, ∫ (x : Config 18), pd (unitOf i k) f x ^ 2 -/ isplit
lemma potb (c : ℝ) : ∃ C ≥ 0, ∀ f : Fn, Trial f → 0 ≤ (∑ i, ∑ k, ∫ x, pd (unitOf i k) f x^2)/2 + c*(∫ x, states.potential x * f x^2) + C*∫ x, f x^2 := by
  let S : Particles 18 := ⟨fun _ => 1, fun x => c*states.potential x, fun _ => True⟩
  have m : Mild S.potential := by simp only [S, states, Particles.restrict, molecule]; /-> ⊢ Mild fun x => c * (coulomb nuclei x + nuclearRepulsion nuclei) -/ fun_prop
  obtain ⟨C, h⟩ := m.small (1/2) (by norm_num)
  --> C : ℝ
  --> h : ∀ (ψ : Config 18 → ℝ), Test ψ → ∫ (x : Config 18), |S.potential x| * ψ x ^ 2 ≤ (1 / 2 * ∑ i, ∫ (x : Config 18), gradSqOf i ψ x) + C * ∫ (x : Config 18), ψ x ^ 2
  have w := m.weight
  --> w : Weight S.potential
  have : AtLeast S (-|C|) := fun f t _ => by
    --> f : (Fin 18 → Space) → ℝ;  t : Test f;  x✝ : S.Allowed f
    --> ⊢ -|C| * ∫ (x : Fin 18 → Space), f x ^ 2 ≤ S.energy f
    rw [energy_eq w t.trial]; have := h f t
    --> this : ∫ (x : Config 18), |S.potential x| * f x ^ 2 ≤ (1 / 2 * ∑ i, ∫ (x : Config 18), gradSqOf i f x) + C * ∫ (x : Config 18), f x ^ 2
    --> ⊢ … ≤ ∑ i, (∫ (x : Config 18), gradSqOf i f x) / (2 * S.mass i) + ∫ (x : Fin 18 → Space), S.potential x * f x ^ 2
    have k : ∫ x, -(|S.potential x| * f x^2) ≤ ∫ x, S.potential x * f x^2 := integral_mono (by fun_prop) (by fun_prop) fun x => by simp only; /-> x : Fin 18 → Space  ⊢ -(|S.potential x| * f x ^ 2) ≤ S.potential x * f x ^ 2 -/ nlinarith [neg_abs_le (S.potential x), sq_nonneg (f x)]
    rw [integral_neg] at k
    --> k : -∫ (a : Fin 18 → Space), |S.potential a| * f a ^ 2 ≤ ∫ (x : Fin 18 → Space), S.potential x * f x ^ 2
    simp only [show ∀ i, S.mass i = 1 from fun _ => rfl, ← sum_div]
    --> ⊢ … ≤ (∑ i, ∫ (x : Config 18), gradSqOf i f x) / (2 * 1) + …
    nlinarith [le_abs_self C, (by positivity : 0 ≤ ∫ x, f x^2)]
  refine ⟨|C|, abs_nonneg _, fun f t => ?_⟩
  --> f : Config 18 → ℝ;  t : Trial f  ⊢ 0 ≤ … + |C| * ∫ (x : Config 18), f x ^ 2
  have := this.admits w ⟨_, t.approximates, fun _ => trivial⟩
  --> this : -|C| * ∫ (x : Config 18), f x ^ 2 ≤ S.energy f
  rw [energy_eq w t] at this; simp only [S, ← sum_div, kin t, mul_assoc, integral_const_mul] at this; /-> this : -|C| * ∫ (x : Config 18), f x ^ 2 ≤ (∑ i, ∑ k, ∫ (x : Config 18), pd (unitOf i k) f x ^ 2) / (2 * 1) + c * ∫ (a : Fin 18 → Space), states.potential a * f a ^ 2 -/ linarith
lemma en {f : Fn} (h : Trial f) : states.energy f = (∑ i, ∑ k, ∫ x, pd (unitOf i k) f x^2)/2 + ∫ x, states.potential x * f x^2 := by
  rw [energy_eq ws h]; /-> ⊢ ∑ i, (∫ (x : Config 18), gradSqOf i f x) / (2 * states.mass i) + … = (∑ i, ∑ k, ∫ (x : Config 18), pd (unitOf i k) f x ^ 2) / 2 + ∫ (x : Fin 18 → Space), states.potential x * f x ^ 2 -/ simp only [show ∀ i, states.mass i = 1 from fun _ => rfl, ← sum_div, kin h, mul_one]
lemma hb0 (h : ∀ᶠ ψ in l, Test ψ ∧ ∫ x, ψ x^2 = 1 ∧ states.energy ψ ≤ E) : Hb l fun ψ => ψ := by
  obtain ⟨C, -, c⟩ := potb 2
  --> C : ℝ
  --> c : ∀ (f : Config 18 → ℝ), Trial f → 0 ≤ ((∑ i, ∑ k, ∫ (x : Config 18), pd (unitOf i k) f x ^ 2) / 2 + 2 * ∫ (x : Fin 18 → Space), states.potential x * f x ^ 2) + C * ∫ (x : Config 18), f x ^ 2
  refine ⟨h.mono fun _ k => k.1.trial, ⟨1, h.mono fun _ k => ⟨k.1.rapid, k.2.1.le⟩⟩, fun i k => ⟨4*E+2*C, h.mono fun f ⟨t, n, e⟩ => ⟨(t.pd _).rapid, ?_⟩⟩⟩
  --> i : Fin 18;  k : Fin 3;  f : (Fin 18 → Space) → ℝ
  --> x✝ : Test f ∧ ∫ (x : Fin 18 → Space), f x ^ 2 = 1 ∧ states.energy f ≤ E;  t : Test f
  --> n : ∫ (x : Fin 18 → Space), f x ^ 2 = 1;  e : states.energy f ≤ E
  --> ⊢ ∫ (x : Config 18), (fun ψ => pd (unitOf i k) ((fun ψ => ψ) ψ)) f x ^ 2 ≤ 4 * E + 2 * C
  have a := c f t.trial; rw [n] at a; rw [en t.trial] at e
  --> e : (∑ i, ∑ k, ∫ (x : Config 18), pd (unitOf i k) f x ^ 2) / 2 + ∫ (x : Fin 18 → Space), states.potential x * f x ^ 2 ≤ E
  --> a : 0 ≤ ((∑ i, ∑ k, ∫ (x : Config 18), pd (unitOf i k) f x ^ 2) / 2 + 2 * ∫ (x : Fin 18 → Space), states.potential x * f x ^ 2) + C * 1
  have := single_le_sum (f := fun p : Fin 18 × Fin 3 => ∫ x, pd (unitOf p.1 p.2) f x^2) (fun _ _ => by positivity) (mem_univ (i,k))
  --> this : ∫ (x : Config 18), pd (unitOf (i, k).1 (i, k).2) f x ^ 2 ≤ ∑ x, ∫ (x_1 : Config 18), pd (unitOf x.1 x.2) f x_1 ^ 2
  rw [Fintype.sum_prod_type] at this; simp only at this ⊢; /-> this : ∫ (x : Config 18), pd (unitOf i k) f x ^ 2 ≤ ∑ x, ∑ x_1, ∫ (x_2 : Config 18), pd (unitOf x x_1) f x_2 ^ 2  ⊢ ∫ (x : Config 18), pd (unitOf i k) f x ^ 2 ≤ 4 * E + 2 * C -/ linarith
lemma stat {S : Particles 18} (r : Regular S) (e : S.energy = states.energy) (h : Hb (nearGround S) F) (a : ∀ᶠ ψ in nearGround S, Admits S.Allowed (F ψ)) {d : ℝ} (d0 : 0 < d) : ∀ᶠ ψ in nearGround S, |Q S S.groundEnergy (F ψ) ψ| < d := by
  obtain ⟨t, ⟨A, hA⟩, b⟩ := h
  --> t : ∀ᶠ (ψ : Config 18 → ℝ) in nearGround S, Trial (F ψ)
  --> b : ∀ (i : Fin 18) (k : Fin 3), Bd (nearGround S) fun ψ => pd (unitOf i k) (F ψ);  A : ℝ
  --> hA : ∀ᶠ (ψ : Config 18 → ℝ) in nearGround S, Rapid (F ψ) ∧ ∫ (x : Config 18), F ψ x ^ 2 ≤ A
  choose B hB using b
  --> B : Fin 18 → Fin 3 → ℝ
  --> hB : ∀ (i : Fin 18) (k : Fin 3), ∀ᶠ (ψ : Config 18 → ℝ) in nearGround S, Rapid ((fun ψ => pd (unitOf i k) (F ψ)) ψ) ∧ ∫ (x : Config 18), (fun ψ => pd (unitOf i k) (F ψ)) ψ x ^ 2 ≤ B i k
  obtain ⟨C, c0, c⟩ := potb (-1)
  --> C : ℝ;  c0 : C ≥ 0
  --> c : ∀ (f : Config 18 → ℝ), Trial f → 0 ≤ ((∑ i, ∑ k, ∫ (x : Config 18), pd (unitOf i k) f x ^ 2) / 2 + -1 * ∫ (x : Fin 18 → Space), states.potential x * f x ^ 2) + C * ∫ (x : Config 18), f x ^ 2
  have lim := ((r.tendsto_energy.sub_const S.groundEnergy).const_mul (∑ i, ∑ k, B i k + |C-S.groundEnergy| * A)).eventually (gt_mem_nhds (by simp; positivity : _ < d^2))
  --> lim : ∀ᶠ (x : (Fin 18 → Space) → ℝ) in nearGround S, (∑ i, ∑ k, B i k + |C - S.groundEnergy| * A) * (S.energy x - S.groundEnergy) < d ^ 2
  have pos (f) (h : Admits S.Allowed f) : 0 ≤ Q S S.groundEnergy f f := by rw [Qs]; /-> ⊢ 0 ≤ S.energy f - S.groundEnergy * ∫ (x : Config 18), f x ^ 2 -/ exact sub_nonneg.2 ((r.le_groundEnergy_iff.1 le_rfl).admits r.weight h)
  filter_upwards [t, hA, a, lim, eventually_all.2 fun i => eventually_all.2 (hB i), nearGround_state (lt_add_one S.groundEnergy)] with f t hA a lim hB ⟨s, _⟩
  --> f : Config 18 → ℝ;  t : Trial (F f);  hA : Rapid (F f) ∧ ∫ (x : Config 18), F f x ^ 2 ≤ A
  --> a : Admits S.Allowed (F f)
  --> lim : (∑ i, ∑ k, B i k + |C - S.groundEnergy| * A) * (S.energy f - S.groundEnergy) < d ^ 2
  --> hB : ∀ (i : Fin 18) (i_1 : Fin 3), Rapid (pd (unitOf i i_1) (F f)) ∧ ∫ (x : Config 18), pd (unitOf i i_1) (F f) x ^ 2 ≤ B i i_1
  --> s : S.IsState f;  right✝ : S.energy f < S.groundEnergy + 1  ⊢ |Q S S.groundEnergy (F f) f| < d
  have af := Test.admits ⟨s.1, s.2.1⟩ s.2.2.1
  --> af : Admits S.Allowed f
  have : Q S S.groundEnergy (F f) f^2 ≤ Q S S.groundEnergy _ _ * Q S S.groundEnergy f f := (r.isL2Form.shift _).sq_le pos a af
  --> this : Q S S.groundEnergy (F f) f ^ 2 ≤ Q S S.groundEnergy (F f) (F f) * Q S S.groundEnergy f f
  refine abs_lt_of_sq_lt_sq (this.trans_lt (lt_of_le_of_lt ?_ lim)) d0.le
  --> ⊢ Q S S.groundEnergy (F f) (F f) * Q S S.groundEnergy f f ≤ (∑ i, ∑ k, B i k + |C - S.groundEnergy| * A) * (S.energy f - S.groundEnergy)
  have p := pos f af
  --> p : 0 ≤ Q S S.groundEnergy f f
  rw [Qs, s.2.2.2, mul_one] at p; rw [Qs, Qs, s.2.2.2, mul_one]
  --> p : 0 ≤ S.energy f - S.groundEnergy
  --> ⊢ (S.energy (F f) - S.groundEnergy * ∫ (x : Config 18), F f x ^ 2) * (S.energy f - S.groundEnergy) ≤ …
  refine mul_le_mul_of_nonneg_right ?_ p
  --> ⊢ S.energy (F f) - S.groundEnergy * ∫ (x : Config 18), F f x ^ 2 ≤ ∑ i, ∑ k, B i k + |C - S.groundEnergy| * A
  rw [e, en t]
  --> ⊢ ((∑ i, ∑ k, ∫ (x : Config 18), pd (unitOf i k) (F f) x ^ 2) / 2 + ∫ (x : Fin 18 → Space), states.potential x * F f x ^ 2) - … ≤ …
  linarith [c _ t, sum_le_sum fun i (_ : i ∈ univ) => sum_le_sum fun k (_ : k ∈ univ) => (hB i k).2, mul_le_mul (le_abs_self (C-S.groundEnergy)) hA.2 (by positivity) (abs_nonneg _)]
lemma Bd.ten (b : Bd l F) (t : ∀ᶠ ψ in l, Test (F ψ)) {p f : Space → ℝ} (hp : Rapid p) (hf : Rapid f) (i) : Bd l fun ψ x => p (x i) * red i f (F ψ) (rm i x) := by
  obtain ⟨C, b⟩ := b
  --> C : ℝ;  b : ∀ᶠ (ψ : Config 18 → ℝ) in l, Rapid (F ψ) ∧ ∫ (x : Config 18), F ψ x ^ 2 ≤ C
  use (∫ y, p y^2) * ((∫ y, f y^2) * C); filter_upwards [b, t] with ψ ⟨r, b⟩ t
  --> ψ : Config 18 → ℝ;  r : Rapid (F ψ);  b : ∫ (x : Config 18), F ψ x ^ 2 ≤ C;  t : Test (F ψ)
  --> ⊢ (Rapid fun x => p (x i) * red i f (F ψ) (rm i x)) ∧ ∫ (x : Config 18), (p (x i) * red i f (F ψ) (rm i x)) ^ 2 ≤ (∫ (y : Space), p y ^ 2) * ((∫ (y : Space), f y ^ 2) * C)
  generalize F ψ = G at *
  --> G : Config 18 → ℝ;  r : Rapid G;  b : ∫ (x : Config 18), G x ^ 2 ≤ C;  t : Test G
  --> ⊢ (Rapid fun x => p (x i) * red i f G (rm i x)) ∧ ∫ (x : Config 18), (p (x i) * red i f G (rm i x)) ^ 2 ≤ …
  have k := rten hp (rred r hf.slow.weight i) i
  --> k : Rapid fun x => p (x i) * red i f G (rm i x)
  refine ⟨k, ?_⟩
  --> ⊢ ∫ (x : Config 18), (p (x i) * red i f G (rm i x)) ^ 2 ≤ (∫ (y : Space), p y ^ 2) * ((∫ (y : Space), f y ^ 2) * C)
  have I := fz r.memLp.integrable_sq i
  --> I : Integrable (fun z => ∫ (y : Space), G (ins i y z) ^ 2) volume ∧ ∫ (x : Config 18), G x ^ 2 = ∫ (z : Config 17) (y : Space), G (ins i y z) ^ 2
  rw [(fz k.memLp.integrable_sq i).2]; simp only [ins1, ins3, mul_pow, integral_mul_const, integral_const_mul]
  --> ⊢ (∫ (a : Space), p a ^ 2) * ∫ (a : Config 17), red i f G a ^ 2 ≤ …
  refine mul_le_mul_of_nonneg_left ?_ (by positivity)
  --> ⊢ ∫ (a : Config 17), red i f G a ^ 2 ≤ (∫ (y : Space), f y ^ 2) * C
  refine le_trans ?_ (mul_le_mul_of_nonneg_left b (by positivity))
  --> ⊢ ∫ (a : Config 17), red i f G a ^ 2 ≤ (∫ (y : Space), f y ^ 2) * ∫ (x : Config 18), G x ^ 2
  rw [I.2, ← integral_const_mul]
  --> ⊢ ∫ (a : Config 17), red i f G a ^ 2 ≤ ∫ (a : Config 17), (∫ (y : Space), f y ^ 2) * ∫ (y : Space), G (ins i y a) ^ 2
  exact integral_mono_of_nonneg (.of_forall fun _ => sq_nonneg _) (I.1.const_mul _) (.of_forall fun z => cauchy_schwarz hf.memLp (ty t i z).rapid.memLp)
lemma Hb.ten (b : Hb l fun ψ => ψ) (t : ∀ᶠ ψ in l, Test ψ) {f : Space → ℝ} (hf : Trial f) (i) : Hb l fun ψ x => f (x i) * red i f ψ (rm i x) := by
  have w := hf.rapid.slow.weight
  --> w : Weight f
  have T {ψ} (t : Test ψ) := tten hf (tred t w i).trial i
  --> T : ∀ {ψ : Config 18 → ℝ}, Test ψ → Trial fun x => f (x i) * red i f ψ (rm i x)
  refine ⟨t.mono fun _ => T, b.2.1.ten t hf.rapid hf.rapid i, fun j k => ?_⟩
  --> j : Fin 18;  k : Fin 3  ⊢ Bd l fun ψ => pd (unitOf j k) ((fun ψ x => f (x i) * red i f ψ (rm i x)) ψ)
  refine ((b.2.1.ten t (Rapid.pd hf (unit k)) hf.rapid i).dom ((b.2.2 j k).ten (t.mono fun _ t => t.pd _) hf.rapid hf.rapid i) (c := 1)) (t.mono fun ψ t => ⟨Rapid.pd (T t) _, (T t).ae_differentiableAt.mono fun x d => ?_⟩)
  --> ψ : Config 18 → ℝ;  t : Test ψ;  x : Config 18
  --> d : DifferentiableAt ℝ (fun x => f (x i) * red i f ψ (rm i x)) x
  --> ⊢ |pd (unitOf j k) … x| ≤ 1 * (|pd (unit k) f (x i) * red i f ψ (rm i x)| + |f (x i) * red i f (pd (unitOf j k) ((fun ψ => ψ) ψ)) (rm i x)|)
  obtain ⟨y, z, rfl⟩ : ∃ y z, x = ins i y z := ⟨x i, rm i x, by simp [ins4]⟩
  --> ⊢ |pd (unitOf j k) … (ins i y z)| ≤ 1 * (|pd (unit k) f (ins i y z i) * red i f ψ (rm i (ins i y z))| + |f (ins i y z i) * red i f (pd (unitOf j k) ((fun ψ => ψ) ψ)) (rm i (ins i y z))|)
  rcases i.eq_self_or_eq_succAbove j with rfl | ⟨j, rfl⟩
  --> T : ∀ {ψ : Config 18 → ℝ}, Test ψ → Trial fun x => f (x j) * red j f ψ (rm j x)
  --> d : DifferentiableAt ℝ (fun x => f (x j) * red j f ψ (rm j x)) (ins j y z)
  --> ⊢ |pd (unitOf j k) ((fun ψ x => f (x j) * red j f ψ (rm j x)) ψ) (ins j y z)| ≤ 1 * (|pd (unit k) f (ins j y z j) * red j f ψ (rm j (ins j y z))| + |f (ins j y z j) * red j f (pd (unitOf j k) ((fun ψ => ψ) ψ)) (rm j (ins j y z))|)
  · rw [(pdi d).1]; simp only [ins1, ins3, mul_comm _ (red j f ψ z), pd_const_mul, one_mul]; /-> ⊢ |red j f ψ z * pd (unit k) f y| ≤ |red j f ψ z * pd (unit k) f y| + |f y * red j f (pd (unitOf j k) ψ) z| -/ exact le_add_of_nonneg_right (abs_nonneg _)
  --> j : Fin 17
  --> ⊢ |pd (unitOf (i.succAbove j) k) … (ins i y z)| ≤ 1 * (… + |f (ins i y z i) * red i f (pd (unitOf (i.succAbove j) k) ((fun ψ => ψ) ψ)) (rm i (ins i y z))|)
  · rw [(pdi d).2]; simp only [ins1, ins3, pd_const_mul, one_mul, pred t w]; /-> ⊢ |f y * red i f (pd (unitOf (i.succAbove j) k) ψ) z| ≤ |pd (unit k) f y * red i f ψ z| + |f y * red i f (pd (unitOf (i.succAbove j) k) ψ) z| -/ exact le_add_of_nonneg_left (abs_nonneg _)
lemma Hb.mul (b : Hb l fun ψ => ψ) {R} (t : ∀ᶠ ψ in l, Test ψ ∧ ∀ x, ψ x ≠ 0 → ‖x‖ ≤ R) {M : Fn} (m : ContDiff ℝ (⊤ : ℕ∞) M) : Hb l fun ψ x => M x * ψ x := by
  have B (v) : ∃ c, ∀ x : Config 18, ‖x‖ ≤ R → |M x| ≤ c ∧ |pd v M x| ≤ c := by
    obtain ⟨c, h⟩ := (isCompact_closedBall (0 : Config 18) R).exists_bound_of_continuousOn (m.continuous.prodMk (by fun_prop : ContDiff ℝ (⊤ : ℕ∞) (pd v M)).continuous).continuousOn
    --> c : ℝ;  h : ∀ x ∈ Metric.closedBall 0 R, ‖(M x, pd v M x)‖ ≤ c
    exact ⟨c, by simpa using h⟩
  refine ⟨t.mono fun _ t => (t.1.smooth_mul m).trial, ?_, fun i k => ?_⟩
  --> ⊢ Bd l fun ψ x => M x * ψ x
  · obtain ⟨c, h⟩ := B 0
    --> c : ℝ;  h : ∀ (x : Config 18), ‖x‖ ≤ R → |M x| ≤ c ∧ |pd 0 M x| ≤ c
    refine b.2.1.dom b.2.1 (c := c/2) (t.mono fun f t => ⟨(t.1.smooth_mul m).rapid, .of_forall fun x => ?_⟩)
    --> f : Config 18 → ℝ;  t : Test f ∧ ∀ (x : Config 18), f x ≠ 0 → ‖x‖ ≤ R;  x : Config 18
    --> ⊢ |M x * f x| ≤ c / 2 * (|f x| + |f x|)
    by_cases z : f x = 0
    --> z : f x = 0
    · simp [z]
    --> z : ¬f x = 0
    rw [abs_mul]; /-> ⊢ |M x| * |f x| ≤ c / 2 * (|f x| + |f x|) -/ nlinarith [(h x (t.2 x z)).1, abs_nonneg (f x)]
  --> i : Fin 18;  k : Fin 3  ⊢ Bd l fun ψ => pd (unitOf i k) ((fun ψ x => M x * ψ x) ψ)
  · obtain ⟨c, h⟩ := B (unitOf i k)
    --> c : ℝ;  h : ∀ (x : Config 18), ‖x‖ ≤ R → |M x| ≤ c ∧ |pd (unitOf i k) M x| ≤ c
    refine b.2.1.dom (b.2.2 i k) (c := c) (t.mono fun f t => ⟨((t.1.smooth_mul m).pd _).rapid, .of_forall fun x => ?_⟩)
    --> f : Config 18 → ℝ;  t : Test f ∧ ∀ (x : Config 18), f x ≠ 0 → ‖x‖ ≤ R;  x : Config 18
    --> ⊢ |pd (unitOf i k) ((fun ψ x => M x * ψ x) f) x| ≤ c * (|f x| + |pd (unitOf i k) ((fun ψ => ψ) f) x|)
    rw [pd_mul (m.differentiable (by simp) x) (t.1.differentiable x)]
    --> ⊢ |pd (unitOf i k) M x * f x + M x * pd (unitOf i k) f x| ≤ c * (|f x| + |pd (unitOf i k) ((fun ψ => ψ) f) x|)
    rcases lt_or_ge R ‖x‖ with z | z
    --> z : R < ‖x‖
    · have := van continuous_norm t.2 z; /-> this : f x = 0 ∧ ∀ (v : Config 18), pd v f x = 0 -/ simp [this.1, this.2]
    --> z : ‖x‖ ≤ R
    grw [abs_add_le, abs_mul, abs_mul, (h x z).1, (h x z).2, mul_add]
theorem gap_le (C : Cores χ φ) {d : ℝ} (d0 : 0 < d) (H : ∀ ψ, Test ψ → Pauli 9 ψ → ∫ x, ψ x^2 = 1 → (∀ i, Integrable (TT χ φ g ψ i)) → d ≤ ∑ i, ∫ z, TT χ φ g ψ i z) : quantity ≤ g := by
  by_contra! gap; unfold quantity at gap
  --> gap : g < states.level 1 - states.groundEnergy  ⊢ False
  have te := C.te; have tr := C.tr; have sm := C.sm
  --> te : Tempered χ;  tr : ∀ (A : ℕ), Trial (φ A);  sm : ContDiff ℝ (↑⊤) χ
  have ng (S : Particles 18) := nearGround_state (lt_add_one S.groundEnergy)
  --> ng : ∀ (S : Particles 18), ∀ᶠ (ψ : (Fin 18 → Space) → ℝ) in nearGround S, S.IsState ψ ∧ S.energy ψ < S.groundEnergy + 1
  have b : Hb (nearGround states) (RR χ φ) := Hb.sum _ fun i => Hb.sum _ fun A =>
    (hb0 ((ng states).mono fun f s => ⟨⟨s.1.1, s.1.2.1⟩, s.1.2.2.2, s.2.le⟩)).ten ((ng states).mono fun f s => ⟨s.1.1, s.1.2.1⟩) (f := fun y => χ y * φ A y) (by fun_prop) i
  have d3 : 0 < d/3 := by positivity
  have s1 := stat reg rfl b (by
    --> ⊢ ∀ᶠ (ψ : Config 18 → ℝ) in nearGround states, Admits states.Allowed (RR χ φ ψ)
    filter_upwards [ng states, b.1] with f ⟨s, _⟩ t
    --> f : Config 18 → ℝ;  s : states.IsState f;  right✝ : states.energy f < states.groundEnergy + 1
    --> t : Trial (RR χ φ f)  ⊢ Admits states.Allowed (RR χ φ f)
    refine adm t ?_
    --> ⊢ states.Allowed (RR χ φ f)
    have := allowed_op ⟨s.1, s.2.1⟩ s.2.2.1 (fun y u => χ y * Ru χ φ u y) (fun y s u k => by rw [Ru1 C _ s u k, mul_sum]) (by simp [Ru2]) (by simp [Ru3 C, Ru4 C, C.e1])
    --> this : states.Allowed fun x => ∑ i, χ (x i) * Ru χ φ (fun y => f (update x i y)) (x i)
    unfold RR; simpa only [Ru, red, ins4, mul_sum, mul_assoc] using this) d3
  --> s1 : ∀ᶠ (ψ : Config 18 → ℝ) in nearGround states, |Q states states.groundEnergy (RR χ φ ψ) ψ| < d / 3
  obtain ⟨B, hB⟩ := b.2.1
  --> B : ℝ
  --> hB : ∀ᶠ (ψ : Config 18 → ℝ) in nearGround states, Rapid (RR χ φ ψ) ∧ ∫ (x : Config 18), RR χ φ ψ x ^ 2 ≤ B
  obtain ⟨e, e0, he⟩ := eventually_nearGround.1 (s1.and hB)
  --> e : ℝ;  e0 : e > 0
  --> he : ∀ (ψ : (Fin 18 → Space) → ℝ), states.IsState ψ → states.energy ψ ≤ states.groundEnergy + e → |Q states states.groundEnergy (RR χ φ ψ) ψ| < d / 3 ∧ Rapid (RR χ φ ψ) ∧ ∫ (x : Config 18), RR χ φ ψ x ^ 2 ≤ B
  have := reg.neBot
  --> this : (nearGround states).NeBot
  have lim := ((reg.tendsto_energy.sub_const states.groundEnergy).mul_const (|B|+1)).eventually (gt_mem_nhds (by simpa using d3 : _ < d/3))
  --> lim : ∀ᶠ (x : (Fin 18 → Space) → ℝ) in nearGround states, (states.energy x - states.groundEnergy) * (|B| + 1) < d / 3
  obtain ⟨f, ⟨sf, f1⟩, ⟨-, f2⟩, f3⟩ := ((nearGround_state (lt_add_of_pos_right states.groundEnergy e0)).and ((nearGround_state (by linarith : states.groundEnergy < states.level 1 - g)).and lim)).exists
  --> f : (Fin 18 → Space) → ℝ;  sf : states.IsState f;  f1 : states.energy f < states.groundEnergy + e
  --> f3 : (states.energy f - states.groundEnergy) * (|B| + 1) < d / 3
  --> f2 : states.energy f < states.level 1 - g
  have tf : Test f := ⟨sf.1, sf.2.1⟩
  obtain ⟨R, -, hR⟩ := supp tf
  --> R : ℝ;  hR : ∀ (x : Fin 18 → Space), f x ≠ 0 → ‖x‖ ≤ R
  let S := states.restrict fun f => ∀ x, f x ≠ 0 → ‖x‖ ≤ R
  have af : Admits S.Allowed f := tf.admits ⟨sf.2.2.1, hR⟩
  have pf : 0 < ∫ x, f x^2 := by rw [sf.2.2.2]; /-> ⊢ 0 < 1 -/ norm_num
  have r : Regular S := reg.restrict af pf fun t f g _ _ a b x h => by
    --> H : ∀ (ψ : (Fin 18 → Space) → ℝ), Test ψ → Pauli 9 ψ → ∫ (x : Fin 18 → Space), ψ x ^ 2 = 1 → (∀ (i : Fin 18), Integrable (TT χ φ g✝ ψ i) volume) → d ≤ ∑ i, ∫ (z : Config 17), TT χ φ g✝ ψ i z
    --> gap : g✝ < states.level 1 - states.groundEnergy;  sf : states.IsState f✝
    --> f1 : states.energy f✝ < states.groundEnergy + e
    --> f3 : (states.energy f✝ - states.groundEnergy) * (|B| + 1) < d / 3
    --> f2 : states.energy f✝ < states.level 1 - g✝;  tf : Test f✝
    --> hR : ∀ (x : Fin 18 → Space), f✝ x ≠ 0 → ‖x‖ ≤ R;  af : Admits S.Allowed f✝
    --> pf : 0 < ∫ (x : Fin 18 → Space), f✝ x ^ 2;  t : ℝ;  f g : Config 18 → ℝ;  x✝ : Test g
    --> a : ∀ (x : Fin 18 → Space), f x ≠ 0 → ‖x‖ ≤ R;  b : ∀ (x : Fin 18 → Space), g x ≠ 0 → ‖x‖ ≤ R
    --> x : Fin 18 → Space;  h : (fun x => t * f x + g x) x ≠ 0  ⊢ ‖x‖ ≤ R
    by_cases z : f x = 0
    --> z : f x = 0
    exacts [b x (by simpa [z] using h), a x z]
  have u : S.groundEnergy ≤ states.energy f := r.groundEnergy_le af pf (by rw [sf.2.2.2, mul_one]; /-> ⊢ S.energy f ≤ states.energy f -/ rfl)
  have lo : states.groundEnergy ≤ S.groundEnergy := r.le_groundEnergy_iff.2 fun f t a => reg.le_groundEnergy_iff.1 le_rfl f t a.1
  have m : ContDiff ℝ (⊤ : ℕ∞) fun x : Config 18 => ∑ i, χ (x i)^2 := by fun_prop
  have s2 := stat r rfl ((hb0 ((ng S).mono fun f s => ⟨⟨s.1.1, s.1.2.1⟩, s.1.2.2.2, s.2.le⟩)).mul ((ng S).mono fun f s => ⟨⟨s.1.1, s.1.2.1⟩, s.1.2.2.1.2⟩) m) (by
    --> ⊢ ∀ᶠ (ψ : Config 18 → ℝ) in nearGround S, Admits S.Allowed fun x => (∑ i, χ (x i) ^ 2) * ψ x
    filter_upwards [ng S] with f ⟨s, _⟩
    --> sf : states.IsState f✝;  f1 : states.energy f✝ < states.groundEnergy + e
    --> f3 : (states.energy f✝ - states.groundEnergy) * (|B| + 1) < d / 3
    --> f2 : states.energy f✝ < states.level 1 - g;  tf : Test f✝
    --> hR : ∀ (x : Fin 18 → Space), f✝ x ≠ 0 → ‖x‖ ≤ R;  af : Admits S.Allowed f✝
    --> pf : 0 < ∫ (x : Fin 18 → Space), f✝ x ^ 2;  u : S.groundEnergy ≤ states.energy f✝;  f : Config 18 → ℝ
    --> s : S.IsState f;  right✝ : S.energy f < S.groundEnergy + 1
    --> ⊢ Admits S.Allowed fun x => (∑ i, χ (x i) ^ 2) * f x
    refine (Test.smooth_mul ⟨s.1, s.2.1⟩ m).admits ⟨?_, fun x h => s.2.2.1.2 x (right_ne_zero_of_mul h)⟩
    --> ⊢ states.Allowed fun x => (∑ i, χ (x i) ^ 2) * f x
    have := allowed_op ⟨s.1, s.2.1⟩ s.2.2.1.1 (fun y u => χ y^2 * u y) (by simp [mul_sum]) (by simp) (by simp [C.e1])
    --> this : states.Allowed fun x => ∑ i, χ (x i) ^ 2 * (fun y => f (update x i y)) (x i)
    simpa only [update_eq_self, sum_mul] using this) d3
  --> s2 : ∀ᶠ (ψ : Config 18 → ℝ) in nearGround S, |Q S S.groundEnergy (fun x => (∑ i, χ (x i) ^ 2) * ψ x) ψ| < d / 3
  have := r.neBot
  --> this : (nearGround S).NeBot
  obtain ⟨p, p1, s, p2⟩ := (s2.and (nearGround_state (u.trans_lt f1))).exists
  --> p : Config 18 → ℝ;  p1 : |Q S S.groundEnergy (fun x => (∑ i, χ (x i) ^ 2) * p x) p| < d / 3
  --> s : S.IsState p;  p2 : S.energy p < states.groundEnergy + e
  have t : Test p := ⟨s.1, s.2.1⟩
  obtain ⟨q1, q2, q3⟩ := he p ⟨s.1, s.2.1, s.2.2.1.1, s.2.2.2⟩ p2.le
  --> q1 : |Q states states.groundEnergy (RR χ φ p) p| < d / 3;  q2 : Rapid (RR χ φ p)
  --> q3 : ∫ (x : Config 18), RR χ φ p x ^ 2 ≤ B
  have k := koop C (by linarith : S.groundEnergy+g < _) t s.2.2.1.1
  --> k : (∀ (i : Fin 18), Integrable (TT χ φ g p i) volume) ∧ ∑ i, ∫ (z : Config 17), TT χ φ g p i z ≤ Q states S.groundEnergy (fun x => (∑ i, χ (x i) ^ 2) * p x) p - Q states S.groundEnergy (RR χ φ p) p
  have k2 := (H p t s.2.2.1.1.1 s.2.2.2 k.1).trans k.2
  --> k2 : d ≤ Q states S.groundEnergy (fun x => (∑ i, χ (x i) ^ 2) * p x) p - Q states S.groundEnergy (RR χ φ p) p
  have cs := cauchy_schwarz (μ := volume) q2.memLp t.rapid.memLp
  --> cs : (∫ (x : Config 18), RR χ φ p x * p x) ^ 2 ≤ (∫ (x : Config 18), RR χ φ p x ^ 2) * ∫ (x : Config 18), p x ^ 2
  rw [s.2.2.2] at cs
  --> cs : (∫ (x : Config 18), RR χ φ p x * p x) ^ 2 ≤ (∫ (x : Config 18), RR χ φ p x ^ 2) * 1
  have : ∫ x, RR χ φ p x * p x ≤ |B|+1 := by nlinarith [le_abs_self B, abs_nonneg B]
  have p1 : Q states S.groundEnergy _ p < _ := (abs_lt.1 p1).2
  --> p1 : Q states S.groundEnergy (fun x => (∑ i, χ (x i) ^ 2) * p x) p < d / 3
  have q1 := (abs_lt.1 q1).1
  --> q1 : -(d / 3) < Q states states.groundEnergy (RR χ φ p) p
  unfold Q at p1 q1 k2
  --> k2 : d ≤ (form states (fun x => (∑ i, χ (x i) ^ 2) * p x) p - S.groundEnergy * ∫ (x : Config 18), (fun x => (∑ i, χ (x i) ^ 2) * p x) x * p x) - (form states (RR χ φ p) p - S.groundEnergy * ∫ (x : Config 18), RR χ φ p x * p x)
  --> p1 : form states (fun x => (∑ i, χ (x i) ^ 2) * p x) p - S.groundEnergy * ∫ (x : Config 18), (fun x => (∑ i, χ (x i) ^ 2) * p x) x * p x < d / 3
  --> q1 : -(d / 3) < form states (RR χ φ p) p - states.groundEnergy * ∫ (x : Config 18), RR χ φ p x * p x
  linarith [mul_le_mul_of_nonneg_left this (sub_nonneg.2 lo), mul_le_mul_of_nonneg_right u (by positivity : 0 ≤ |B|+1)]
end W
end
end

-- Module V1
section
noncomputable section
namespace W
open QM Finset Function Numerics Real
open Fock QM.FockSpace
variable {ψ φ : Config 18 → ℝ} {f g : Space → ℝ}
def pa (f : Space → ℝ) (ψ : Config 18 → ℝ) (g : Space → ℝ) (φ : Config 18 → ℝ) := ∑ i, ∫ z, red i f ψ z*red i g φ z
lemma pae (P : Pauli 9 ψ) (a : Rapid ψ) (b : Rapid φ) (hf : Rapid f) (hg : Rapid g) : pa f ψ g φ = ∑ s ∈ range 2, inner ℝ (destroy s f (embed 9 ψ)) (destroy s g (embed 9 φ)) := by
  rw [pa, sum_by_spin 9]; refine sum_congr rfl fun s _ => ?_
  --> s : ℕ;  x✝ : s ∈ range 2  ⊢ ∑ i with spin 9 i = s, ∫ (z : Config 17), red i f ψ z * red i g φ z = …
  have r (i) := rten hf (rred b hg.slow.weight i) i
  --> r : ∀ (i : Fin 18), Rapid fun x => f (x i) * red i g φ (rm i x)
  have e : excite 9 s f g φ = fun x => ∑ i with spin 9 i = s, f (x i)*red i g φ (rm i x) := by simp only [red, ins4]; /-> ⊢ excite 9 s f g φ = fun x => ∑ x_1 with spin 9 x_1 = s, f (x x_1) * ∫ (y : Space), g y * φ (update x x_1 y) -/ rfl
  have I (i) := (a.mul_slow (r i).slow).integrable
  --> I : ∀ (i : Fin 18), Integrable (fun x => ψ x * (f (x i) * red i g φ (rm i x))) volume
  rw [real_inner_comm, ← inner_create, real_inner_comm, create_destroy_embed s b hf hg, e, inner_embed P a (.sum _ fun i _ => r i)]
  --> ⊢ … = ∫ (x : Config 18), ψ x * ∑ i with spin 9 i = s, f (x i) * red i g φ (rm i x)
  simp only [mul_sum]; rw [integral_finsetSum _ fun i _ => I i]; refine sum_congr rfl fun i _ => ?_
  --> i : Fin 18;  x✝ : i ∈ {i | spin 9 i = s}
  --> ⊢ ∫ (z : Config 17), red i f ψ z * red i g φ z = ∫ (a : Config 18), ψ a * (f (a i) * red i g φ (rm i a))
  rw [(fz (I i) i).2]; refine icongr fun z => ?_
  --> z : Config 17
  --> ⊢ red i f ψ z * red i g φ z = ∫ (y : Space), ψ (ins i y z) * (f (ins i y z i) * red i g φ (rm i (ins i y z)))
  simp only [ins1, ins3, ← mul_assoc, integral_mul_const, mul_comm _ (f _)]; /-> ⊢ red i f ψ z * red i g φ z = (∫ (a : Space), f a * ψ (ins i a z)) * red i g φ z -/ rfl
lemma pau (P : Pauli 9 ψ) (a : Rapid ψ) (hf : Rapid f) : pa f ψ f ψ ≤ 2*(∫ y, f y^2)*∫ x, ψ x^2 := by
  simp only [pae P a a hf hf, inner_destroy₁ _ P a hf hf, sum_range_succ, sum_range_zero]
  --> ⊢ 0 + spinRdm₁ 9 ψ 0 f f + spinRdm₁ 9 ψ 1 f f ≤ (2 * ∫ (y : Space), f y ^ 2) * ∫ (x : Config 18), ψ x ^ 2
  linarith [spinRdm₁_le 0 P a hf, spinRdm₁_le 1 P a hf]
lemma pax (P : Pauli 9 ψ) (a : Rapid ψ) (hf : Rapid f) (hg : Slow g) {C} (b : ∀ y, |g y| ≤ C) (p : ∀ y, 0 ≤ g y) :
    pa f ψ f (fun x => (∑ i, g (x i))*ψ x)+pa (fun y => g y*f y) ψ f ψ ≤ 2*(∫ y, f y^2)*(∫ x, (∑ i, g (x i))*ψ x^2)+2*(∫ y, g y*f y^2)*∫ x, ψ x^2 := by
  have r : Rapid fun y => g y*f y := by fun_prop
  have m := hg.measurable
  --> m : Measurable g
  have rG (t) : Rapid fun x => (∑ i with spin 9 i = t, g (x i))*ψ x := by fun_prop
  have cc (s) {h φ} (rh : Rapid h) (rp : Rapid φ) : inner ℝ (create s f (embed 9 ψ)) (create s h (embed 9 φ)) = (∫ y, f y*h y)*(∫ x, ψ x*φ x)-inner ℝ (destroy s h (embed 9 ψ)) (destroy s f (embed 9 φ)) := by
    rw [inner_create, destroy_create _ _ _ hf rh, inner_sub_right, inner_smul_right, inner_embed P a rp, if_pos rfl, real_inner_comm, inner_create, real_inner_comm]
  have ps (s t) : 0 ≤ inner ℝ (create s f (embed 9 ψ)) (number t g (create s f (embed 9 ψ))) := by
    rw [inner_eq]; refine tsum_nonneg fun n => div_nonneg (integral_nonneg fun z => ?_) (Nat.cast_nonneg _)
    --> n : ℕ;  z : Fin n → Label × Space
    --> ⊢ 0 z ≤ Vec.part ((create s f) (embed 9 ψ)) n z * Vec.part ((number t g) ((create s f) (embed 9 ψ))) n z
    simp only [number, part_total _ (Bounded.onSpin ⟨m, C, b⟩ t)]; rw [mul_left_comm]
    --> ⊢ 0 z ≤ (∑ j, onSpin t g (z j)) * (… * Vec.part ((create s f) (embed 9 ψ)) n z)
    exact mul_nonneg (sum_nonneg fun j _ => mul_nonneg (by positivity) (p _)) (mul_self_nonneg _)
  have S := sum_nonneg fun t (_ : t ∈ range 2) => sum_nonneg fun s (_ : s ∈ range 2) => ps s t
  --> S : 0 ≤ ∑ i ∈ range 2, ∑ i_1 ∈ range 2, inner ℝ ((create i_1 f) (embed 9 ψ)) ((number i g) ((create i_1 f) (embed 9 ψ)))
  simp only [number_create _ _ _ hf m b, number_embed _ a m b, inner_add_right, cc _ hf (rG _)] at S
  --> S : 0 ≤ ∑ x ∈ range 2, ∑ x_1 ∈ range 2, (((∫ (y : Space), f y * f y) * ∫ (x_2 : Config 18), ψ x_2 * ((∑ i with spin 9 i = x, g (x_2 i)) * ψ x_2)) - inner ℝ ((destroy x_1 f) (embed 9 ψ)) ((destroy x_1 f) (embed 9 fun x_2 => (∑ i with spin 9 i = x, g (x_2 i)) * ψ x_2)) + inner ℝ ((create x_1 f) (embed 9 ψ)) (if x_1 = x then (create x_1 fun y => g y * f y) (embed 9 ψ) else 0))
  have sp (x : Config 18) := sum_by_spin 9 fun i => g (x i)
  --> sp : ∀ (x : Config 18), ∑ i, g (x i) = ∑ s ∈ range 2, ∑ i with spin 9 i = s, g (x i)
  have e1 : pa f ψ f (fun x => (∑ i, g (x i))*ψ x) = ∑ t ∈ range 2, pa f ψ f fun x => (∑ i with spin 9 i = t, g (x i))*ψ x := by
    have w := hf.slow.weight
    --> w : Weight f
    unfold pa; rw [sum_comm]; refine sum_congr rfl fun i _ => ?_
    --> i : Fin 18;  x✝ : i ∈ univ
    --> ⊢ ∫ (z : Config 17), red i f ψ z * red i f (fun x => (∑ i, g (x i)) * ψ x) z = ∑ x ∈ range 2, ∫ (z : Config 17), red i f ψ z * red i f (fun x_1 => (∑ i with spin 9 i = x, g (x_1 i)) * ψ x_1) z
    rw [← integral_finsetSum _ fun t _ => ((rred a w i).mul_slow (rred (rG t) w i).slow).integrable]; refine icongr fun z => ?_
    --> z : Config 17
    --> ⊢ … = ∑ i_1 ∈ range 2, red i f ψ z * red i f (fun x => (∑ i with spin 9 i = i_1, g (x i)) * ψ x) z
    rw [← mul_sum]; congr 1; unfold red
    --> ⊢ ∫ (y : Space), f y * (fun x => (∑ i, g (x i)) * ψ x) (ins i y z) = ∑ i_1 ∈ range 2, ∫ (y : Space), f y * … (ins i y z)
    rw [← integral_finsetSum _ fun t _ => by simpa only [← ins4, ins3] using (w.mul_rapid ((rG t).comp (.update (ins i 0 z) i))).integrable]
    --> ⊢ … = ∫ (a : Space), ∑ i_1 ∈ range 2, f a * … (ins i a z)
    simp only [← mul_sum, ← sum_mul, ← sp]
  have e2 : ∫ x, (∑ i, g (x i))*ψ x^2 = ∑ t ∈ range 2, ∫ x, ψ x*((∑ i with spin 9 i = t, g (x i))*ψ x) := by
    rw [← integral_finsetSum _ (by fun_prop)]; simp only [← mul_sum, ← sum_mul, ← sp]; /-> ⊢ ∫ (x : Config 18), (∑ i, g (x i)) * ψ x ^ 2 = ∫ (a : Config 18), ψ a * ((∑ i, g (a i)) * ψ a) -/ exact icongr fun _ => by ring
  rw [e1, e2, pae P a a r hf]; simp only [pae P a (rG _) hf hf]
  --> ⊢ ∑ x ∈ range 2, ∑ s ∈ range 2, inner ℝ ((destroy s f) (embed 9 ψ)) ((destroy s f) (embed 9 fun x_1 => (∑ i with spin 9 i = x, g (x_1 i)) * ψ x_1)) + ∑ s ∈ range 2, inner ℝ ((destroy s fun y => g y * f y) (embed 9 ψ)) ((destroy s f) (embed 9 ψ)) ≤ ((2 * ∫ (y : Space), f y ^ 2) * ∑ t ∈ range 2, ∫ (x : Config 18), ψ x * ((∑ i with spin 9 i = t, g (x i)) * ψ x)) + …
  simp only [sum_range_succ, sum_range_zero, if_true, zero_ne_one, one_ne_zero, if_false, inner_zero_right, cc _ r a, mul_left_comm (f _), ← sq] at S ⊢
  linarith
end W
end
end

-- Module N
def N.Facts : Prop :=
  (((0 : ℝ) < (Numerics.«sw»)) ∧ (((0 : ℝ) ≤ (Numerics.«oz»)) ∧ (((0 : ℝ) < (Numerics.«pq» (0 : ℕ))) ∧ (((0 : ℝ) ≤ (Numerics.«pq» (1 : ℕ))) ∧ (((0 : ℝ) ≤ (Numerics.«pq» (2 : ℕ))) ∧ ((Numerics.«pz» (0 : ℕ)) = (0 : ℝ))))))) ∧
  (∀ «e» : ℕ, «e» < (10 : ℕ) → (((0.002 : ℝ) ≤ … (the rest restates the numerics in Lean)
section

end

-- Module R1
section
noncomputable section
namespace W
open QM Finset Function Numerics Real
def cen (A : ℕ) : Space := !₂[PX A 0, PX A 1, 0]
lemma t0 (r) : 0 ≤ tt r := le_max_left _ _
lemma tz0 {r} (h : 1.675 ≤ r) : tt r = 0 := max_eq_left (by linarith)
lemma tin {r} (h : r ≤ 1.675) : tt r = 1.675-r := max_eq_right (by linarith)
lemma tan {a b} (h : a ≤ b) : tt b ≤ tt a := by unfold tt; /-> ⊢ max 0 (1.675 - b) ≤ max 0 (1.675 - a) -/ gcongr
@[fun_prop] lemma tte : Tempered tt := by unfold tt; /-> ⊢ Tempered fun r => max 0 (1.675 - r) -/ fun_prop
@[fun_prop] lemma tts : Slow tt := by unfold tt; /-> ⊢ Slow fun r => max 0 (1.675 - r) -/ fun_prop
@[fun_prop] lemma ttc : Continuous tt := tte.continuous
@[fun_prop] lemma PPt (A d) : Tempered (PP A d) := by unfold PP; /-> ⊢ Tempered fun r => ∑ j ∈ range 3, fc A d j * tt r ^ pn A j -/ fun_prop
@[fun_prop] lemma PPs (A d) : Slow (PP A d) := by unfold PP; /-> ⊢ Slow fun r => ∑ j ∈ range 3, fc A d j * tt r ^ pn A j -/ fun_prop
@[fun_prop] lemma PPc (A d) : Continuous (PP A d) := (PPt A d).continuous
@[fun_prop] lemma phs (A d) : Slow (ph A d) := by unfold ph; /-> ⊢ Slow fun r => tt r ^ (3 - d) * PP A d r -/ fun_prop
@[fun_prop] lemma phc (A d) : Continuous (ph A d) := by unfold ph; /-> ⊢ Continuous fun r => tt r ^ (3 - d) * PP A d r -/ fun_prop
@[fun_prop] lemma rems (A) : Slow (rem A) := by unfold rem; /-> ⊢ Slow fun r => ∑ k ∈ range 16, rc A k * tt r ^ (k + 1) -/ fun_prop
@[fun_prop] lemma remc (A) : Continuous (rem A) := by unfold rem; /-> ⊢ Continuous fun r => ∑ k ∈ range 16, rc A k * tt r ^ (k + 1) -/ fun_prop
lemma Ttr (A) : Trial fun y => tt ‖y-cen A‖ := by
  have a : Trial fun y : Space => exp (-1 * ‖y-cen A‖) := by fun_prop (disch := positivity)
  have b : Tempered fun y : Space => exp (min ‖y-cen A‖ 1.675) := .exp (by fun_prop) _ fun _ => min_le_right _ _
  convert (a.mul_tempered b).mul_tempered (by fun_prop : Tempered fun y => tt ‖y-cen A‖) using 2 with y
  --> y : Space  ⊢ tt ‖y - cen A‖ = rexp (-1 * ‖y - cen A‖) * rexp (min ‖y - cen A‖ 1.675) * tt ‖y - cen A‖
  rcases le_total ‖y-cen A‖ 1.675 with h | h
  --> h : ‖y - cen A‖ ≤ 1.675
  · simp [h, ← exp_add]
  --> h : 1.675 ≤ ‖y - cen A‖
  · simp [tz0 h]
def Ph (A : ℕ) (y : Space) := ph A 0 ‖y-cen A‖
def Dn (A d k : ℕ) (y : Space) := tt ‖y-cen A‖^(k+1) * PP A d ‖y-cen A‖^2
@[fun_prop] lemma Pht (A) : Trial (Ph A) := by
  convert (Ttr A).mul_tempered (by fun_prop : Tempered fun y => tt ‖y-cen A‖^2 * PP A 0 ‖y-cen A‖) using 2; simp [Ph, ph]; /-> x✝ : Space  ⊢ tt ‖x✝ - cen A‖ ^ 3 * PP A 0 ‖x✝ - cen A‖ = tt ‖x✝ - cen A‖ * (tt ‖x✝ - cen A‖ ^ 2 * PP A 0 ‖x✝ - cen A‖) -/ ring
@[fun_prop] lemma Phr (A) : Rapid (Ph A) := (Pht A).rapid
@[fun_prop] lemma Phs (A) : Slow (Ph A) := (Phr A).slow
@[fun_prop] lemma Dnr (A d k) : Rapid (Dn A d k) := by
  convert (Ttr A).rapid.mul_slow (by fun_prop : Slow fun y => tt ‖y-cen A‖^k * PP A d ‖y-cen A‖^2) using 2; simp [Dn]; /-> x✝ : Space  ⊢ tt ‖x✝ - cen A‖ ^ (k + 1) * PP A d ‖x✝ - cen A‖ ^ 2 = tt ‖x✝ - cen A‖ * (tt ‖x✝ - cen A‖ ^ k * PP A d ‖x✝ - cen A‖ ^ 2) -/ ring
lemma Dn0 (A d k y) : 0 ≤ Dn A d k y := by have := t0 ‖y-cen A‖; unfold Dn; /-> this : 0 ≤ tt ‖y - cen A‖  ⊢ 0 ≤ tt ‖y - cen A‖ ^ (k + 1) * PP A d ‖y - cen A‖ ^ 2 -/ positivity
lemma Ph2 (A y) : Ph A y^2 = Dn A 0 5 y := by simp [Ph, ph, Dn]; /-> ⊢ (tt ‖y - cen A‖ ^ 3 * PP A 0 ‖y - cen A‖) ^ 2 = tt ‖y - cen A‖ ^ 6 * PP A 0 ‖y - cen A‖ ^ 2 -/ ring
lemma phz {r} (h : 1.675 ≤ r) (A) : ph A 0 r = 0 := by simp [ph, tz0 h]
lemma td {m : ℕ} (hm : m ≠ 0) (r) : HasDerivAt (fun r => tt r^(m+1)) (-(m+1)*tt r^m) r := by
  refine hasDerivAt_of_hasDerivAt_of_ne' (g := fun r => -(m+1)*tt r^m) (x := 1.675) (fun r h => ?_) (by fun_prop) (by fun_prop) r
  --> h : r ≠ 1.675
  rcases h.lt_or_gt with h | h
  --> h : r < 1.675
  · refine ((((hasDerivAt_id' r).const_sub 1.675).fun_pow (m+1)).congr_deriv (by simp [tin h.le]; ring)).congr_of_eventuallyEq ?_
    --> ⊢ (fun r => tt r ^ (m + 1)) =ᶠ[nhds r] fun i => (1.675 - i) ^ (m + 1)
    filter_upwards [gt_mem_nhds h] with x h; /-> x : ℝ;  h : x < 1.675  ⊢ tt x ^ (m + 1) = (1.675 - x) ^ (m + 1) -/ rw [tin h.le]
  --> h : 1.675 < r
  · refine ((hasDerivAt_const r 0).congr_deriv (by simp [tz0 h.le, hm])).congr_of_eventuallyEq ?_
    --> ⊢ (fun r => tt r ^ (m + 1)) =ᶠ[nhds r] fun x => 0
    filter_upwards [lt_mem_nhds h] with x h; /-> x : ℝ;  h : 1.675 < x  ⊢ tt x ^ (m + 1) = 0 -/ simp [tz0 h.le]
lemma Tld (j) : ∀ m ≠ 0, ∀ r, HasDerivAt (Tl m j) (-(r^j*tt r^m)) r ∧ (1.675 ≤ r → Tl m j r = 0) := by
  induction j with
  | zero =>
    --> ⊢ ∀ (m : ℕ), m ≠ 0 → ∀ (r : ℝ), HasDerivAt (Tl m 0) (-(r ^ 0 * tt r ^ m)) r ∧ (1.675 ≤ r → Tl m 0 r = 0)
    intro m h r
    --> m : ℕ;  h : m ≠ 0;  r : ℝ
    rw [show Tl m 0 = fun r => tt r^(m+1)/(m+1) by ext; rw [Tl]; /-> ⊢ (if 0 = 0 then tt x✝ ^ (m + 1) / (↑m + 1) else (x✝ ^ 0 * tt x✝ ^ (m + 1) + ↑0 * Tl (m + 1) (0 - 1) x✝) / (↑m + 1)) = tt x✝ ^ (m + 1) / (↑m + 1) -/ simp]
    --> ⊢ HasDerivAt (fun r => tt r ^ (m + 1) / (↑m + 1)) (-(r ^ 0 * tt r ^ m)) r ∧ (1.675 ≤ r → (fun r => tt r ^ (m + 1) / (↑m + 1)) r = 0)
    exact ⟨((td h r).div_const _).congr_deriv (by field_simp), fun h => by simp [tz0 h]⟩
  | succ j ih =>
    --> ih : ∀ (m : ℕ), m ≠ 0 → ∀ (r : ℝ), HasDerivAt (Tl m j) (-(r ^ j * tt r ^ m)) r ∧ (1.675 ≤ r → Tl m j r = 0)
    --> ⊢ ∀ (m : ℕ), m ≠ 0 → ∀ (r : ℝ), HasDerivAt (Tl m (j + 1)) (-(r ^ (j + 1) * tt r ^ m)) r ∧ (1.675 ≤ r → Tl m (j + 1) r = 0)
    intro m h r; have k := ih (m+1) (by simp) r
    --> m : ℕ;  h : m ≠ 0;  r : ℝ
    --> k : HasDerivAt (Tl (m + 1) j) (-(r ^ j * tt r ^ (m + 1))) r ∧ (1.675 ≤ r → Tl (m + 1) j r = 0)
    rw [show Tl m (j+1) = fun r => (r^(j+1)*tt r^(m+1)+(j+1)*Tl (m+1) j r)/(m+1) by ext; rw [Tl]; /-> ⊢ (if j + 1 = 0 then tt x✝ ^ (m + 1) / (↑m + 1) else (x✝ ^ (j + 1) * tt x✝ ^ (m + 1) + ↑(j + 1) * Tl (m + 1) (j + 1 - 1) x✝) / (↑m + 1)) = (x✝ ^ (j + 1) * tt x✝ ^ (m + 1) + (↑j + 1) * Tl (m + 1) j x✝) / (↑m + 1) -/ simp]
    --> ⊢ HasDerivAt (fun r => (r ^ (j + 1) * tt r ^ (m + 1) + (↑j + 1) * Tl (m + 1) j r) / (↑m + 1)) (-(r ^ (j + 1) * tt r ^ m)) r ∧ (1.675 ≤ r → (fun r => (r ^ (j + 1) * tt r ^ (m + 1) + (↑j + 1) * Tl (m + 1) j r) / (↑m + 1)) r = 0)
    exact ⟨((((hasDerivAt_pow _ r).mul (td h r)).add (k.1.const_mul _)).div_const _).congr_deriv (by simp; field_simp; ring), fun h => by simp [tz0 h, k.2 h]⟩
lemma MTi (A d k j) {r : ℝ} (h : 0 ≤ r) : IntegrableOn (fun x => 4*π*x^j*(tt x^(k+1)*PP A d x^2)) (Set.Ioi r) ∧ ∫ x in Set.Ioi r, 4*π*x^j*(tt x^(k+1)*PP A d x^2) = MT A d (k+1) j r := by
  have T (a b) := Tld j (k+1+pn A a+pn A b) (by omega)
  --> T : ∀ (a b : ℕ) (r : ℝ), HasDerivAt (Tl (k + 1 + pn A a + pn A b) j) (-(r ^ j * tt r ^ (k + 1 + pn A a + pn A b))) r ∧ (1.675 ≤ r → Tl (k + 1 + pn A a + pn A b) j r = 0)
  have D (x) (_ : x ∈ Set.Ici r) : HasDerivAt (fun x => -MT A d (k+1) j x) (4*π*x^j*(tt x^(k+1)*PP A d x^2)) x :=
    (HasDerivAt.fun_sum fun a _ => .fun_sum fun b _ => ((T a b x).1.const_mul _).const_mul _).neg.congr_deriv (by simp only [PP, sum_range_succ, sum_range_zero]; /-> x : ℝ;  x✝ : x ∈ Set.Ici r  ⊢ (long) -/ ring)
  have L : Filter.Tendsto (fun x => -MT A d (k+1) j x) .atTop (nhds 0) := tendsto_atTop_of_eventually_const (i₀ := 1.675) fun x h => by simp [MT, fun a b => (T a b x).2 h]
  have P (x) (q : x ∈ Set.Ioi r) : 0 ≤ 4*π*x^j*(tt x^(k+1)*PP A d x^2) := by have := t0 x; have := h.trans_lt q; /-> this✝ : 0 ≤ tt x;  this : 0 < x -/ positivity
  exact ⟨integrableOn_Ioi_deriv_of_nonneg' D P L, by simpa using integral_Ioi_of_hasDerivAt_of_nonneg' D P L⟩
lemma mom (A d k j) : ∫ y, Dn A d k y * ‖y-cen A‖^j = MM A d (k+1) j :=
  (Transforms.radial (cen A) (fun r => tt r^(k+1)*PP A d r^2*r^j) (by fun_prop)).integral.trans ((icongr fun x => by ring).trans (MTi A d k (j+2) le_rfl).2)
lemma mom0 (A d k) : ∫ y, Dn A d k y = MM A d (k+1) 0 := by simpa using mom A d k 0
lemma MM0 (A d k j) : 0 ≤ MM A d (k+1) j := mom A d k j ▸ integral_nonneg fun y => mul_nonneg (Dn0 ..) (by positivity)
lemma ang (F : ℝ → ℝ) (c x : Space) (G : Space → ℝ) (e : ∀ y, G y = F ‖y-c‖) (h : Decays G) (a b g : ℝ) :
    ∫ y, G y * (a+b*(‖y-x‖^2-‖x-c‖^2)+g*(‖y-x‖^2-‖x-c‖^2)^2) = a*(∫ y, G y)+(b+4/3*g*‖x-c‖^2)*(∫ y, G y*‖y-c‖^2)+g*∫ y, G y*‖y-c‖^4 := by
  have rot (K : ℝ → ℝ → ℝ) (u v : Space) (n : ‖u‖ = ‖v‖) : ∫ y, K ‖y-c‖ (inner ℝ (y-c) u) = ∫ y, K ‖y-c‖ (inner ℝ (y-c) v) := by
    rw [integral_sub_right_eq_self (fun y => K ‖y‖ (inner ℝ y u)), integral_sub_right_eq_self (fun y => K ‖y‖ (inner ℝ y v))]
    --> ⊢ ∫ (x : Space), K ‖x‖ (inner ℝ x u) ∂volume = ∫ (x : Space), K ‖x‖ (inner ℝ x v) ∂volume
    obtain ⟨R, rfl⟩ : ∃ R : Space ≃ₗᵢ[ℝ] Space, R u = v := ⟨_, Submodule.reflection_sub n⟩
    --> ⊢ ∫ (x : Space), K ‖x‖ (inner ℝ x u) ∂volume = ∫ (x : Space), K ‖x‖ (inner ℝ x (R u)) ∂volume
    simpa using R.measurePreserving.integral_comp R.toHomeomorph.measurableEmbedding fun y => K ‖y‖ (inner ℝ y (R u))
  have sl (u) : Slow fun y => inner ℝ (y-c) u := Tempered.slow (by fun_prop)
  have o := rot (fun r t => F r*((b+2*g*r^2)*t)) (x-c) (-(x-c)) (norm_neg _).symm
  --> o : ∫ (y : Space), F ‖y - c‖ * ((b + 2 * g * ‖y - c‖ ^ 2) * inner ℝ (y - c) (x - c)) = ∫ (y : Space), F ‖y - c‖ * ((b + 2 * g * ‖y - c‖ ^ 2) * inner ℝ (y - c) (-(x - c)))
  simp only [inner_neg_right, mul_neg, integral_neg, ← e] at o
  --> o : ∫ (y : Space), G y * … = -∫ (a : Space), G a * ((b + 2 * g * ‖a - c‖ ^ 2) * inner ℝ (a - c) (x - c))
  have s (k) := rot (fun r t => F r*t^2) (x-c) (‖x-c‖ • unit k) (by simp [norm_smul, unit])
  --> s : ∀ (k : Fin 3), ∫ (y : Space), F ‖y - c‖ * inner ℝ (y - c) (x - c) ^ 2 = ∫ (y : Space), F ‖y - c‖ * inner ℝ (y - c) (‖x - c‖ • unit k) ^ 2
  simp only [← e] at s
  --> s : ∀ (k : Fin 3), ∫ (y : Space), G y * inner ℝ (y - c) (x - c) ^ 2 = ∫ (y : Space), G y * …
  have I (u) : Integrable fun y => G y * inner ℝ (y-c) u^2 := (h.mul_slow ((sl u).pow 2)).integrable
  have t : ∑ k, ∫ y, G y * inner ℝ (y-c) (‖x-c‖ • unit k)^2 = ‖x-c‖^2*∫ y, G y*‖y-c‖^2 := by
    rw [← integral_finsetSum _ fun _ _ => I _, ← integral_const_mul]; refine icongr fun y => ?_
    --> y : Space  ⊢ ∑ i, G y * inner ℝ (y - c) (‖x - c‖ • unit i) ^ 2 = ‖x - c‖ ^ 2 * (G y * ‖y - c‖ ^ 2)
    rw [nsq (y-c)]; simp [Fin.sum_univ_three, inner_smul_right, unit, EuclideanSpace.inner_single_right]; /-> ⊢ G y * (‖x - c‖ * (y.ofLp 0 - c.ofLp 0)) ^ 2 + G y * (‖x - c‖ * (y.ofLp 1 - c.ofLp 1)) ^ 2 + G y * (‖x - c‖ * (y.ofLp 2 - c.ofLp 2)) ^ 2 = ‖x - c‖ ^ 2 * (G y * ((y.ofLp 0 - c.ofLp 0) ^ 2 + (y.ofLp 1 - c.ofLp 1) ^ 2 + (y.ofLp 2 - c.ofLp 2) ^ 2)) -/ ring
  simp only [← s, Fin.sum_univ_three] at t
  --> t : ((∫ (y : Space), G y * inner ℝ (y - c) (x - c) ^ 2) + ∫ (y : Space), G y * inner ℝ (y - c) (x - c) ^ 2) + ∫ (y : Space), G y * inner ℝ (y - c) (x - c) ^ 2 = …
  obtain ⟨p, hp, ep⟩ : ∃ p : Space → ℝ, Slow p ∧ ∀ y, inner ℝ (y-c) (x-c) = p y := ⟨_, sl _, fun _ => rfl⟩
  simp only [ep] at o t
  --> o : ∫ (y : Space), G y * ((b + 2 * g * ‖y - c‖ ^ 2) * p y) = -∫ (a : Space), G a * ((b + 2 * g * ‖a - c‖ ^ 2) * p a)
  --> t : ((∫ (y : Space), G y * p y ^ 2) + ∫ (y : Space), G y * p y ^ 2) + ∫ (y : Space), G y * p y ^ 2 = …
  trans ∫ y, a*G y+b*(G y*‖y-c‖^2)+g*(G y*‖y-c‖^4)-2*(G y*((b+2*g*‖y-c‖^2)*p y))+4*g*(G y*p y^2)
  --> ⊢ … = ∫ (y : Space), a * G y + b * (G y * ‖y - c‖ ^ 2) + g * (G y * ‖y - c‖ ^ 4) - 2 * (G y * ((b + 2 * g * ‖y - c‖ ^ 2) * p y)) + 4 * g * (G y * p y ^ 2)
  · refine icongr fun y => ?_
    --> y : Space
    --> ⊢ G y * (a + b * (‖y - x‖ ^ 2 - ‖x - c‖ ^ 2) + g * (‖y - x‖ ^ 2 - ‖x - c‖ ^ 2) ^ 2) = a * G y + b * (G y * ‖y - c‖ ^ 2) + g * (G y * ‖y - c‖ ^ 4) - 2 * (G y * ((b + 2 * g * ‖y - c‖ ^ 2) * p y)) + 4 * g * (G y * p y ^ 2)
    rw [← sub_sub_sub_cancel_right y x c, norm_sub_sq_real (y-c), ep]; /-> ⊢ G y * (a + b * (‖y - c‖ ^ 2 - 2 * p y + ‖x - c‖ ^ 2 - ‖x - c‖ ^ 2) + g * (‖y - c‖ ^ 2 - 2 * p y + ‖x - c‖ ^ 2 - ‖x - c‖ ^ 2) ^ 2) = … -/ ring
  --> ⊢ ∫ (y : Space), a * G y + b * (G y * ‖y - c‖ ^ 2) + g * (G y * ‖y - c‖ ^ 4) - 2 * (G y * ((b + 2 * g * ‖y - c‖ ^ 2) * p y)) + 4 * g * (G y * p y ^ 2) = …
  isplit; /-> ⊢ ((((a * ∫ (a : Space), G a) + b * ∫ (a : Space), G a * ‖a - c‖ ^ 2) + g * ∫ (a : Space), G a * ‖a - c‖ ^ 4) - 2 * ∫ (a : Space), G a * ((b + 2 * g * ‖a - c‖ ^ 2) * p a)) + 4 * g * ∫ (a : Space), G a * p a ^ 2 = ((a * ∫ (a : Space), G a) + (b + 4 / 3 * g * ‖x - c‖ ^ 2) * ∫ (a : Space), G a * ‖a - c‖ ^ 2) + g * ∫ (a : Space), G a * ‖a - c‖ ^ 4 -/ linear_combination 4/3*g*t-o
def De (A : ℕ) (x y : Space) := ‖y-x‖^2-‖x-cen A‖^2
@[fun_prop] lemma Des (A x) : Slow (De A x) := by unfold De; /-> ⊢ Slow fun y => ‖y - x‖ ^ 2 - ‖x - cen A‖ ^ 2 -/ fun_prop
lemma angD (A k x) (a b g : ℝ) : ∫ y, Dn A 0 k y*(a+b*De A x y+g*De A x y^2) = a*MM A 0 (k+1) 0+b*MM A 0 (k+1) 2+g*DD A (k+1) ‖x-cen A‖ := by
  unfold De; rw [ang (fun r => tt r^(k+1)*PP A 0 r^2) _ _ (Dn A 0 k) (fun _ => rfl) (Dnr ..).decays, mom, mom, mom0, DD]; /-> ⊢ a * MM A 0 (k + 1) 0 + (b + 4 / 3 * g * ‖x - cen A‖ ^ 2) * MM A 0 (k + 1) 2 + g * MM A 0 (k + 1) 4 = … + g * (MM A 0 (k + 1) 4 + 4 / 3 * ‖x - cen A‖ ^ 2 * MM A 0 (k + 1) 2) -/ ring
lemma ncen (A) : ‖cen A‖ = RA A := by simp [EuclideanSpace.norm_eq, Fin.sum_univ_three, cen, RA]
lemma dcen (A B) : ‖cen B-cen A‖ = √(d2 B A) := by simp [EuclideanSpace.norm_eq, Fin.sum_univ_three, cen, d2, sq]
lemma tdis {A B} (a : A < 3) (b : B < 3) (n : A ≠ B) (y) : 1.675 ≤ ‖y-cen A‖ ∨ 1.675 ≤ ‖y-cen B‖ := by
  have : 3.35 ≤ ‖cen B-cen A‖ := by
    rw [dcen]; apply le_sqrt_of_sq_le; /-> ⊢ 3.35 ^ 2 ≤ d2 B A -/ interval_cases A <;> interval_cases B <;> first | omega | norm_num [d2, PX]
  by_contra! h; have k := norm_sub_le_norm_sub_add_norm_sub (cen B) y (cen A); rw [norm_sub_rev _ y] at k; /-> h : ‖y - cen A‖ < 1.675 ∧ ‖y - cen B‖ < 1.675;  k : ‖cen B - cen A‖ ≤ ‖y - cen B‖ + ‖y - cen A‖  ⊢ False -/ linarith
lemma dfar {A B} (a : A < 3) (b : B < 5) (n : B ≠ A) : 2.55 ≤ ‖cen B-cen A‖ := by
  rw [dcen]; apply le_sqrt_of_sq_le; /-> ⊢ 2.55 ^ 2 ≤ d2 B A -/ interval_cases A <;> interval_cases B <;> first | omega | norm_num [d2, PX]
lemma Z0 (A) : 0 ≤ ZZ A := by unfold ZZ; positivity
lemma fc0 (A d j) : 0 ≤ fc A d j := by unfold fc pc; /-> ⊢ 0 ≤ (if A < 3 then |pr A j| / √(M0 A) else 0) * if d = 0 then 1 else if d = 1 then ↑(pn A j) + 3 else (↑(pn A j) + 3) * (↑(pn A j) + 2) -/ positivity
lemma ph0 (A d r) : 0 ≤ ph A d r := mul_nonneg (pow_nonneg (t0 _) _) (sum_nonneg fun _ _ => mul_nonneg (fc0 ..) (pow_nonneg (t0 _) _))
lemma phan (A d) {a b} (h : a ≤ b) : ph A d b ≤ ph A d a := by
  have := t0 a; have := t0 b; have := tan h
  --> this✝¹ : 0 ≤ tt a;  this✝ : 0 ≤ tt b;  this : tt b ≤ tt a
  simp only [ph, PP, mul_sum]; refine sum_le_sum fun j _ => ?_; have := fc0 A d j; /-> j : ℕ;  x✝ : j ∈ range 3;  this : 0 ≤ fc A d j  ⊢ tt b ^ (3 - d) * (fc A d j * tt b ^ pn A j) ≤ tt a ^ (3 - d) * (fc A d j * tt a ^ pn A j) -/ gcongr
lemma phd (A r) : HasDerivAt (ph A 0) (-ph A 1 r) r ∧ HasDerivAt (ph A 1) (-ph A 2 r) r := by
  constructor
  --> ⊢ HasDerivAt (ph A 0) (-ph A 1 r) r
  · rw [show ph A 0 = fun r => ∑ j ∈ range 3, fc A 0 j*tt r^(pn A j+2+1) by ext; simp [ph, PP, sum_range_succ]; /-> ⊢ tt x✝ ^ 3 * (fc A 0 0 * tt x✝ ^ pn A 0 + fc A 0 1 * tt x✝ ^ pn A 1 + fc A 0 2 * tt x✝ ^ pn A 2) = fc A 0 0 * tt x✝ ^ (pn A 0 + 2 + 1) + fc A 0 1 * tt x✝ ^ (pn A 1 + 2 + 1) + fc A 0 2 * tt x✝ ^ (pn A 2 + 2 + 1) -/ ring]
    --> ⊢ HasDerivAt (fun r => ∑ j ∈ range 3, fc A 0 j * tt r ^ (pn A j + 2 + 1)) (-ph A 1 r) r
    exact (HasDerivAt.fun_sum fun j _ => (td (by omega) r).const_mul _).congr_deriv (by simp [ph, PP, fc, sum_range_succ]; /-> ⊢ pc A 0 * ((-1 + (-2 + -↑(pn A 0))) * tt r ^ (pn A 0 + 2)) + pc A 1 * ((-1 + (-2 + -↑(pn A 1))) * tt r ^ (pn A 1 + 2)) + pc A 2 * ((-1 + (-2 + -↑(pn A 2))) * tt r ^ (pn A 2 + 2)) = -(tt r ^ 2 * (pc A 0 * (↑(pn A 0) + 3) * tt r ^ pn A 0 + pc A 1 * (↑(pn A 1) + 3) * tt r ^ pn A 1 + pc A 2 * (↑(pn A 2) + 3) * tt r ^ pn A 2)) -/ ring)
  --> ⊢ HasDerivAt (ph A 1) (-ph A 2 r) r
  · rw [show ph A 1 = fun r => ∑ j ∈ range 3, fc A 1 j*tt r^(pn A j+1+1) by ext; simp [ph, PP, sum_range_succ]; /-> ⊢ tt x✝ ^ 2 * (fc A 1 0 * tt x✝ ^ pn A 0 + fc A 1 1 * tt x✝ ^ pn A 1 + fc A 1 2 * tt x✝ ^ pn A 2) = fc A 1 0 * tt x✝ ^ (pn A 0 + 1 + 1) + fc A 1 1 * tt x✝ ^ (pn A 1 + 1 + 1) + fc A 1 2 * tt x✝ ^ (pn A 2 + 1 + 1) -/ ring]
    --> ⊢ HasDerivAt (fun r => ∑ j ∈ range 3, fc A 1 j * tt r ^ (pn A j + 1 + 1)) (-ph A 2 r) r
    exact (HasDerivAt.fun_sum fun j _ => (td (by omega) r).const_mul _).congr_deriv (by simp [ph, PP, fc, sum_range_succ]; ring)
lemma G0 (e r) : 0 < GG e r := exp_pos _
@[fun_prop] lemma Gc (e) : Continuous (GG e) := by unfold GG; /-> ⊢ Continuous fun r => rexp (-ea e * r ^ 2) -/ fun_prop
variable [F : Fact N.Facts] {A e : ℕ} {a b r : ℝ}
lemma hf : N.Facts := F.out
lemma s0 : 0 < sw := hf.1.1
lemma ea0 (h : e ∈ range 10) : 0 < ea e := by linarith [(hf.2.1 e (mem_range.1 h)).1]
lemma kc0 (h : e ∈ range 10) : 0 ≤ kc e := (hf.2.1 e (mem_range.1 h)).2.1
lemma lc0 (h : e ∈ range 10) : 0 ≤ lc e := (hf.2.1 e (mem_range.1 h)).2.2.1
lemma lb0 (k : A < 5) (h : e ∈ range 10) : 0 ≤ lc e*bq A e := mul_nonneg (lc0 h) ((hf.2.2.1 A k).2.1 e (mem_range.1 h))
lemma et0 (k : A < 5) (j) (h : j < 8 := by omega) : 0 < et A j := (hf.2.2.1 A k).2.2.1 j h
lemma Gan (h : e ∈ range 10) (p : 0 ≤ a) (q : a ≤ b) : GG e b ≤ GG e a := by have := ea0 h; simp only [GG, neg_mul]; /-> this : 0 < ea e  ⊢ rexp (-(ea e * b ^ 2)) ≤ rexp (-(ea e * a ^ 2)) -/ gcongr
lemma San {c : ℕ → ℝ} (h : ∀ {e}, e ∈ range 10 → 0 ≤ c e) (p : 0 ≤ a) (q : a ≤ b) : ∑ e ∈ range 10, c e*GG e b ≤ ∑ e ∈ range 10, c e*GG e a := sum_le_sum fun e k => mul_le_mul_of_nonneg_left (Gan k p q) (h k)
lemma Sn {c : ℕ → ℝ} (h : ∀ {e}, e ∈ range 10 → 0 ≤ c e) (a) : 0 ≤ ∑ e ∈ range 10, c e*GG e a := sum_nonneg fun e k => mul_nonneg (h k) (G0 ..).le
lemma Gsl (h : e ∈ range 10) : Slow (GG e) := .of_bounded (Gc e).measurable 1 fun r => by
  --> ⊢ |GG e r| ≤ 1
  rw [abs_of_pos (G0 ..), GG, exp_le_one_iff]; /-> ⊢ -ea e * r ^ 2 ≤ 0 -/ nlinarith [ea0 h, sq_nonneg r]
lemma Ssl (c : ℕ → ℝ) : Slow fun r => ∑ e ∈ range 10, c e*GG e r := .sum _ fun e h => .mul (.const _) (Gsl h)
@[fun_prop] lemma Ks : Slow KK := Ssl _
@[fun_prop] lemma LBs (A) : Slow (LB A) := Ssl _
lemma rem0 (k : A < 5) (r) : 0 ≤ rem A r := sum_nonneg fun j h => mul_nonneg ((hf.2.2.1 A k).2.2.2.1 j (mem_range.1 h)) (pow_nonneg (t0 _) _)
lemma reman (k : A < 5) (q : a ≤ b) : rem A b ≤ rem A a := sum_le_sum fun j h => mul_le_mul_of_nonneg_left (pow_le_pow_left₀ (t0 _) (tan q) _) ((hf.2.2.1 A k).2.2.2.1 j (mem_range.1 h))
lemma om0 (k : A < 5) (r) : 0 ≤ om A r := add_nonneg hf.1.2.1 (sum_nonneg fun j h => mul_nonneg ((hf.2.2.1 A k).2.2.2.2 j (mem_range.1 h)) (le_max_left _ _))
lemma oman (k : A < 5) (q : a ≤ b) : om A b ≤ om A a := by
  unfold om; gcongr with j h; /-> j : ℕ;  h : j ∈ range 15  ⊢ 0 ≤ oc A j -/ exact (hf.2.2.1 A k).2.2.2.2 j (mem_range.1 h)
lemma M1 (h : A < 3) : MM A 0 6 0 = 1 := by
  obtain ⟨p, q, -⟩ := hf.2.2.2.1 A h
  --> p : 0 < M0 A;  q : ∀ j < 3, 0 ≤ pr A j
  rw [← div_self p.ne']; nth_rw 2 [← mul_self_sqrt p.le]; nth_rw 1 [M0]
  --> ⊢ MM A 0 6 0 = (∑ a ∈ range 3, ∑ b ∈ range 3, pr A a * pr A b * (4 * π * Tl (6 + pn A a + pn A b) 2 0)) / (√(M0 A) * √(M0 A))
  simp [MM, MT, fc, pc, h, sum_range_succ, abs_of_nonneg, q]; ring
lemma Ph1 (h : A < 3) : ∫ y, Ph A y^2 = 1 := by simp only [Ph2, mom0]; /-> ⊢ MM A 0 (5 + 1) 0 = 1 -/ exact M1 h
lemma cells (h : 0 ≤ r) : 1000 ≤ r ∨ ∃ i < nr, 0 ≤ rr i ∧ rr i ≤ r ∧ r ≤ rr (i+1) := by
  obtain ⟨a, b, c, d⟩ := hf.2.2.2.2.1
  --> a : 0 < nr;  b : rr 0 = 0;  c : rr nr = 1000;  d : ∀ i < nr, rr i < rr (i + 1) ∧ 0 ≤ rr i
  refine (le_total 1000 r).imp_right fun k => ?_
  --> k : r ≤ 1000  ⊢ ∃ i < nr, 0 ≤ rr i ∧ rr i ≤ r ∧ r ≤ rr (i + 1)
  obtain ⟨i, p, q⟩ := exists_mesh_cell (x := r) rr a (by rw [b, c]; /-> ⊢ r ∈ Set.Icc 0 1000 -/ exact ⟨h, k⟩)
  --> i : ℕ;  p : i < nr;  q : r ∈ Set.Icc (rr i) (rr (i + 1))
  exact ⟨i, p, (d i p).2, q⟩
lemma PQ0 (r) : 0 < PQ r := by obtain ⟨-, -, a, b, c, -⟩ := hf.1; unfold PQ; /-> a : 0 < pq 0;  b : 0 ≤ pq 1;  c : 0 ≤ pq 2  ⊢ 0 < pq 0 + pq 1 * r ^ 2 + pq 2 * r ^ 4 -/ positivity
lemma PQm (p : 0 ≤ a) (q : a ≤ b) : PQ a ≤ PQ b := by obtain ⟨-, -, a, b, c, -⟩ := hf.1; unfold PQ; /-> p : 0 ≤ a✝;  q : a✝ ≤ b✝;  a : 0 < pq 0;  b : 0 ≤ pq 1;  c : 0 ≤ pq 2  ⊢ pq 0 + pq 1 * a✝ ^ 2 + pq 2 * a✝ ^ 4 ≤ pq 0 + pq 1 * b✝ ^ 2 + pq 2 * b✝ ^ 4 -/ gcongr
lemma KP (h : 0 < r) : KK r + 1/PQ r ≤ 1/r := by
  obtain ⟨a, b, c⟩ := hf.2.2.2.2.2.1
  --> a : ∀ i < nr, KK (rr i) + 1 / PQ (rr i) ≤ 1 / rr (i + 1);  b : 1 ≤ pq 2;  c : ∑ e ∈ range 10, kc e ≤ 1
  rcases cells h.le with k | ⟨i, n, p, q, s⟩
  --> k : 1000 ≤ r
  · have : KK r ≤ (∑ e ∈ range 10, kc e) * (1/(2*r)) := by
      rw [sum_mul]; refine sum_le_sum fun e m => mul_le_mul_of_nonneg_left ?_ (kc0 m)
      --> e : ℕ;  m : e ∈ range 10  ⊢ GG e r ≤ 1 / (2 * r)
      rw [GG, neg_mul, exp_neg, ← one_div]; apply one_div_le_one_div_of_le (by positivity)
      --> ⊢ 2 * r ≤ rexp (ea e * r ^ 2)
      nlinarith [add_one_le_exp (ea e*r^2), mul_le_mul_of_nonneg_right (hf.2.1 e (mem_range.1 m)).1 (sq_nonneg r)]
    have u : 2*r ≤ PQ r := by
      obtain ⟨-, -, a, d, -⟩ := hf.1
      --> a : 0 < pq 0;  d : 0 ≤ pq 1
      have : 2*r ≤ r^2 := by nlinarith
      unfold PQ; grw [← b]; /-> ⊢ 2 * r ≤ pq 0 + pq 1 * r ^ 2 + 1 * r ^ 4 -/ nlinarith [mul_nonneg d (sq_nonneg r)]
    grw [this, c, ← u]; apply le_of_eq; /-> ⊢ 1 * (1 / (2 * r)) + 1 / (2 * r) = 1 / r -/ ring
  --> i : ℕ;  n : i < nr;  p : 0 ≤ rr i;  q : rr i ≤ r;  s : r ≤ rr (i + 1)
  · exact (add_le_add (San kc0 p q) (one_div_le_one_div_of_le (PQ0 _) (PQm p q))).trans ((a i n).trans (one_div_le_one_div_of_le h s))
lemma LK (h : 0 ≤ r) : LL r ≤ (2+sw*r^2)*KK r := by
  have := s0
  --> this : 0 < sw
  rcases cells h with k | ⟨i, n, p, q, s⟩
  --> k : 1000 ≤ r
  · rw [LL, KK, mul_sum]; refine sum_le_sum fun e m => ?_
    --> e : ℕ;  m : e ∈ range 10  ⊢ lc e * GG e r ≤ (2 + sw * r ^ 2) * (kc e * GG e r)
    have := kc0 m; have := G0 e r
    --> this✝ : 0 ≤ kc e;  this : 0 < GG e r
    grw [(hf.2.1 e (mem_range.1 m)).2.2.2, ← mul_assoc]; gcongr; norm_num; /-> ⊢ 1000000 ≤ r ^ 2 -/ nlinarith
  --> i : ℕ;  n : i < nr;  p : 0 ≤ rr i;  q : rr i ≤ r;  s : r ≤ rr (i + 1)
  · exact (San lc0 p q).trans ((hf.2.2.2.2.2.2.1 i n).trans (mul_le_mul (by gcongr) (San kc0 h s) (Sn kc0 _) (by positivity)))
end W
end
end

-- Module R2
section
noncomputable section
namespace W
open QM Finset Function Numerics Real
variable [F : Fact N.Facts] {A : ℕ} {v : Space → ℝ} {x : Space} {η d : ℝ}
def aa (A : ℕ) (v : Space → ℝ) := ∫ y, Ph A y*v y
def YY (A : ℕ) (v : Space → ℝ) := ∫ y, tt ‖y-cen A‖^3*(v y-aa A v*Ph A y)^2
lemma cross (h : A < 3) (hv : Rapid v) {e p : Space → ℝ} (he : Weight e) (hp : Integrable p) (c : ℝ) (n : 0 < η)
    (k : ∀ᵐ y, 0 ≤ p y ∧ (e y-c*Ph A y)^2 ≤ tt ‖y-cen A‖^3*p y) : |aa A v*(∫ y, e y*v y)-aa A v^2*∫ y, e y*Ph A y| ≤ η*YY A v+aa A v^2*(∫ y, p y)/(4*η) := by
  unfold YY; generalize ha : aa A v = a
  --> a : ℝ;  ha : aa A v = a
  --> ⊢ |(a * ∫ (y : Space), e y * v y) - a ^ 2 * ∫ (y : Space), e y * Ph A y| ≤ (η * ∫ (y : Space), tt ‖y - cen A‖ ^ 3 * (v y - a * Ph A y) ^ 2) + (a ^ 2 * ∫ (y : Space), p y) / (4 * η)
  have := norm_integral_le_of_norm_le (μ := volume) (f := fun y => a*(e y*v y)-a^2*(e y*Ph A y)-a*c*(Ph A y*v y)+a^2*c*Ph A y^2) (g := fun y => η*(tt ‖y-cen A‖^3*(v y-a*Ph A y)^2)+a^2*p y/(4*η)) (by fun_prop) (k.mono fun y ⟨p0, k⟩ => by
    --> y : Space;  x✝ : 0 ≤ p y ∧ (e y - c * Ph A y) ^ 2 ≤ tt ‖y - cen A‖ ^ 3 * p y;  p0 : 0 ≤ p y
    --> k : (e y - c * Ph A y) ^ 2 ≤ tt ‖y - cen A‖ ^ 3 * p y
    --> ⊢ ‖a * (e y * v y) - a ^ 2 * (e y * Ph A y) - a * c * (Ph A y * v y) + a ^ 2 * c * Ph A y ^ 2‖ ≤ η * (tt ‖y - cen A‖ ^ 3 * (v y - a * Ph A y) ^ 2) + a ^ 2 * p y / (4 * η)
    have := t0 ‖y-cen A‖
    --> this : 0 ≤ tt ‖y - cen A‖
    refine abs_le_of_sq_le_sq (le_trans ?_ (four_mul_le_sq_add _ _)) (by positivity)
    --> ⊢ (… + a ^ 2 * c * Ph A y ^ 2) ^ 2 ≤ 4 * (η * …) * (a ^ 2 * p y / (4 * η))
    refine le_trans (le_of_eq ?_) ((mul_le_mul_of_nonneg_left k (sq_nonneg (a*(v y-a*Ph A y)))).trans (le_of_eq ?_))
    --> ⊢ … = (a * (v y - a * Ph A y)) ^ 2 * (e y - c * Ph A y) ^ 2
    · ring
    --> ⊢ (a * (v y - a * Ph A y)) ^ 2 * (tt ‖y - cen A‖ ^ 3 * p y) = …
    · field_simp)
  --> this : ‖∫ (x : Space), a * (e x * v x) - a ^ 2 * (e x * Ph A x) - a * c * (Ph A x * v x) + a ^ 2 * c * Ph A x ^ 2‖ ≤ ∫ (x : Space), η * (tt ‖x - cen A‖ ^ 3 * (v x - a * Ph A x) ^ 2) + a ^ 2 * p x / (4 * η)
  isplit at this; rw [Ph1 h, ← aa, ha] at this
  --> this : ‖((a * ∫ (a : Space), e a * v a) - a ^ 2 * ∫ (a : Space), e a * Ph A a) - a * c * a + a ^ 2 * c * 1‖ ≤ (η * ∫ (a_1 : Space), tt ‖a_1 - cen A‖ ^ 3 * (v a_1 - a * Ph A a_1) ^ 2) + (a ^ 2 * ∫ (a : Space), p a) / (4 * η)
  refine le_trans (le_of_eq ?_) this; rw [norm_eq_abs]; congr 1; /-> ⊢ … = ((a * ∫ (a : Space), e a * v a) - a ^ 2 * ∫ (a : Space), e a * Ph A a) - a * c * a + a ^ 2 * c * 1 -/ ring
lemma crossU (h : A < 3) (hv : Rapid v) {U : Space → ℝ} (hU : Weight U) {c C : ℝ} (n : 0 < η)
    (k : ∀ y, |U y-c| *tt ‖y-cen A‖ ≤ C*|De A x y|) : |aa A v*(∫ y, U y*Ph A y*v y)-aa A v^2*∫ y, U y*Ph A y^2| ≤ η*YY A v+aa A v^2*(C^2*DD A 1 ‖x-cen A‖)/(4*η) := by
  have := cross h hv (e := fun y => U y*Ph A y) (p := fun y => Dn A 0 0 y*(0+0*De A x y+C^2*De A x y^2)) (by fun_prop) (by fun_prop) c n (.of_forall fun y => by
    --> y : Space
    --> ⊢ 0 ≤ Dn A 0 0 y * (0 + 0 * De A x y + C ^ 2 * De A x y ^ 2) ∧ (U y * Ph A y - c * Ph A y) ^ 2 ≤ tt ‖y - cen A‖ ^ 3 * (Dn A 0 0 y * (0 + 0 * De A x y + C ^ 2 * De A x y ^ 2))
    refine ⟨mul_nonneg (Dn0 ..) (by simp; positivity), ?_⟩
    --> ⊢ (U y * Ph A y - c * Ph A y) ^ 2 ≤ tt ‖y - cen A‖ ^ 3 * (Dn A 0 0 y * (0 + 0 * De A x y + C ^ 2 * De A x y ^ 2))
    have := mul_le_mul_of_nonneg_left (pow_le_pow_left₀ (mul_nonneg (abs_nonneg _) (t0 _)) (k y) 2) (Dn0 A 0 3 y)
    --> this : Dn A 0 3 y * (|U y - c| * tt ‖y - cen A‖) ^ 2 ≤ Dn A 0 3 y * (C * |De A x y|) ^ 2
    simp only [mul_pow, sq_abs, Dn, Ph, ph] at this ⊢; /-> this : tt ‖y - cen A‖ ^ (3 + 1) * PP A 0 ‖y - cen A‖ ^ 2 * ((U y - c) ^ 2 * tt ‖y - cen A‖ ^ 2) ≤ tt ‖y - cen A‖ ^ (3 + 1) * PP A 0 ‖y - cen A‖ ^ 2 * (C ^ 2 * De A x y ^ 2)  ⊢ (U y * (tt ‖y - cen A‖ ^ (3 - 0) * PP A 0 ‖y - cen A‖) - c * (tt ‖y - cen A‖ ^ (3 - 0) * PP A 0 ‖y - cen A‖)) ^ 2 ≤ tt ‖y - cen A‖ ^ 3 * (tt ‖y - cen A‖ ^ (0 + 1) * PP A 0 ‖y - cen A‖ ^ 2 * …) -/ linear_combination this)
  --> this : |(aa A v * ∫ (y : Space), U y * Ph A y * v y) - aa A v ^ 2 * ∫ (y : Space), U y * Ph A y * Ph A y| ≤ η * YY A v + (aa A v ^ 2 * ∫ (y : Space), Dn A 0 0 y * (0 + 0 * De A x y + C ^ 2 * De A x y ^ 2)) / (4 * η)
  rw [angD] at this; /-> this : … ≤ η * YY A v + aa A v ^ 2 * (0 * MM A 0 (0 + 1) 0 + 0 * MM A 0 (0 + 1) 2 + C ^ 2 * DD A (0 + 1) ‖x - cen A‖) / (4 * η) -/ simpa only [zero_mul, zero_add, mul_assoc, sq] using this
lemma tri (A) (x y : Space) : ‖x-cen A‖ ≤ ‖y-x‖+‖y-cen A‖ := by rw [norm_sub_rev y x]; /-> ⊢ ‖x - cen A‖ ≤ ‖x - y‖ + ‖y - cen A‖ -/ exact norm_sub_le_norm_sub_add_norm_sub ..
lemma newt (A x) : ∫ y, 1/‖y-x‖*Ph A y^2 = ∫ r in Set.Ioi 0, 4*π*r^2*(tt r^(5+1)*PP A 0 r^2)/max r ‖x-cen A‖ := by
  simp only [Ph2, one_div_mul_eq_div]
  --> ⊢ ∫ (y : Space), Dn A 0 5 y / ‖y - x‖ = …
  exact newton_shells (ρ := fun r => tt r^(5+1)*PP A 0 r^2) (by fun_prop) _ _ (by fun_prop : Integrable (fun y => Dn A 0 5 y/‖y-x‖) volume)
lemma newt1 (A) (p : 0 ≤ d) (q : d ≤ ‖x-cen A‖) : ∫ y, 1/‖y-x‖*Ph A y^2 ≤ Un A d := by
  have a := MTi A 0 5 2 le_rfl; have b := MTi A 0 5 2 p; have c := MTi A 0 5 1 p
  --> a : IntegrableOn (fun x => 4 * π * x ^ 2 * (tt x ^ (5 + 1) * PP A 0 x ^ 2)) (Set.Ioi 0) volume ∧ ∫ (x : ℝ) in Set.Ioi 0, 4 * π * x ^ 2 * (tt x ^ (5 + 1) * PP A 0 x ^ 2) = MT A 0 (5 + 1) 2 0
  --> b : IntegrableOn (fun x => 4 * π * x ^ 2 * (tt x ^ (5 + 1) * PP A 0 x ^ 2)) (Set.Ioi d) volume ∧ ∫ (x : ℝ) in Set.Ioi d, 4 * π * x ^ 2 * (tt x ^ (5 + 1) * PP A 0 x ^ 2) = MT A 0 (5 + 1) 2 d
  --> c : IntegrableOn (fun x => 4 * π * x ^ 1 * (tt x ^ (5 + 1) * PP A 0 x ^ 2)) (Set.Ioi d) volume ∧ ∫ (x : ℝ) in Set.Ioi d, 4 * π * x ^ 1 * (tt x ^ (5 + 1) * PP A 0 x ^ 2) = MT A 0 (5 + 1) 1 d
  have b' := (b.1.integrable_indicator measurableSet_Ioi).restrict (s := Set.Ioi 0)
  --> b' : Integrable ((Set.Ioi d).indicator fun x => 4 * π * x ^ 2 * (tt x ^ (5 + 1) * PP A 0 x ^ 2)) (volume.restrict (Set.Ioi 0))
  have c' := (c.1.integrable_indicator measurableSet_Ioi).restrict (s := Set.Ioi 0)
  --> c' : Integrable ((Set.Ioi d).indicator fun x => 4 * π * x ^ 1 * (tt x ^ (5 + 1) * PP A 0 x ^ 2)) (volume.restrict (Set.Ioi 0))
  have i := (Integrable.sub' a.1 b').div_const d
  --> i : Integrable (fun x => (4 * π * x ^ 2 * (tt x ^ (5 + 1) * PP A 0 x ^ 2) - (Set.Ioi d).indicator (fun x => 4 * π * x ^ 2 * (tt x ^ (5 + 1) * PP A 0 x ^ 2)) x) / d) (volume.restrict (Set.Ioi 0))
  rw [newt]
  --> ⊢ ∫ (r : ℝ) in Set.Ioi 0, 4 * π * r ^ 2 * (tt r ^ (5 + 1) * PP A 0 r ^ 2) / max r ‖x - cen A‖ ≤ Un A d
  refine (integral_mono_of_nonneg (.of_forall fun r => ?_) (i.fun_add c') ?_).trans (le_of_eq ?_)
  --> r : ℝ  ⊢ 0 r ≤ 4 * π * r ^ 2 * (tt r ^ (5 + 1) * PP A 0 r ^ 2) / max r ‖x - cen A‖
  · have := t0 r; simp only [Pi.zero_apply]; /-> this : 0 ≤ tt r  ⊢ 0 ≤ 4 * π * r ^ 2 * (tt r ^ (5 + 1) * PP A 0 r ^ 2) / max r ‖x - cen A‖ -/ positivity
  --> ⊢ (fun r => …) ≤ᵐ[volume.restrict (Set.Ioi 0)] fun i => (4 * π * i ^ 2 * (tt i ^ (5 + 1) * PP A 0 i ^ 2) - (Set.Ioi d).indicator (fun x => 4 * π * x ^ 2 * (tt x ^ (5 + 1) * PP A 0 x ^ 2)) i) / d + (Set.Ioi d).indicator (fun x => 4 * π * x ^ 1 * (tt x ^ (5 + 1) * PP A 0 x ^ 2)) i
  · filter_upwards [ae_restrict_mem measurableSet_Ioi] with r (r0 : 0 < r)
    --> r : ℝ;  r0 : 0 < r
    --> ⊢ … ≤ (4 * π * r ^ 2 * (tt r ^ (5 + 1) * PP A 0 r ^ 2) - (Set.Ioi d).indicator … r) / d + (Set.Ioi d).indicator … r
    have := t0 r
    --> this : 0 ≤ tt r
    by_cases k : d < r
    --> k : d < r
    · simp only [Set.indicator, Set.mem_Ioi, k, if_true, sub_self, zero_div, zero_add]
      --> ⊢ … ≤ 4 * π * r ^ 1 * (tt r ^ (5 + 1) * PP A 0 r ^ 2)
      grw [← le_max_left]; apply le_of_eq; /-> ⊢ 4 * π * r ^ 2 * (tt r ^ (5 + 1) * PP A 0 r ^ 2) / r = 4 * π * r ^ 1 * (tt r ^ (5 + 1) * PP A 0 r ^ 2) -/ field_simp
    --> k : ¬d < r
    · simp only [Set.indicator, Set.mem_Ioi, k, if_false, sub_zero, add_zero]
      --> ⊢ 4 * π * r ^ 2 * (tt r ^ (5 + 1) * PP A 0 r ^ 2) / max r ‖x - cen A‖ ≤ 4 * π * r ^ 2 * (tt r ^ (5 + 1) * PP A 0 r ^ 2) / d
      exact div_le_div_of_nonneg_left (by positivity) (by linarith) (le_max_of_le_right q)
  --> ⊢ ∫ (a : ℝ) in Set.Ioi 0, (4 * π * a ^ 2 * (tt a ^ (5 + 1) * PP A 0 a ^ 2) - (Set.Ioi d).indicator (fun x => 4 * π * x ^ 2 * (tt x ^ (5 + 1) * PP A 0 x ^ 2)) a) / d + (Set.Ioi d).indicator (fun x => 4 * π * x ^ 1 * (tt x ^ (5 + 1) * PP A 0 x ^ 2)) a = Un A d
  rw [integral_add i c', integral_div, integral_sub a.1 b']
  --> ⊢ ((∫ (a : ℝ) in Set.Ioi 0, …) - ∫ (a : ℝ) in Set.Ioi 0, …) / d + ∫ (a : ℝ) in Set.Ioi 0, … = Un A d
  simp only [setIntegral_indicator measurableSet_Ioi, Set.Ioi_inter_Ioi, max_eq_right p]
  --> ⊢ (… - ∫ (a : ℝ) in Set.Ioi d, 4 * π * a ^ 2 * (tt a ^ (5 + 1) * PP A 0 a ^ 2)) / d + ∫ (x : ℝ) in Set.Ioi d, … = Un A d
  rw [a.2, b.2, c.2, Un, MM]; /-> ⊢ (MT A 0 (5 + 1) 2 0 - MT A 0 (5 + 1) 2 d) / d + MT A 0 (5 + 1) 1 d = (if d = 0 then 0 else (MT A 0 6 (0 + 2) 0 - MT A 0 6 2 d) / d) + MT A 0 6 1 d -/ split_ifs with h <;> simp [h]
lemma nucl (h : A < 3) (hv : Rapid v) (n : 0 < η) (k : 2.55 ≤ ‖x-cen A‖) : |aa A v*(∫ y, 1/‖y-x‖*Ph A y*v y)-aa A v^2*(1/‖x-cen A‖)| ≤ η*YY A v+aa A v^2*NC A ‖x-cen A‖/(4*η) := by
  have : ∫ y, 1/‖y-x‖*Ph A y^2 = 1/‖x-cen A‖ := by
    rw [newt, ← M1 h, MM, ← (MTi A 0 5 2 le_rfl).2, ← integral_div]; refine icongr fun r => ?_
    --> r : ℝ
    --> ⊢ 4 * π * r ^ 2 * (tt r ^ (5 + 1) * PP A 0 r ^ 2) / max r ‖x - cen A‖ = 4 * π * r ^ 2 * (tt r ^ (5 + 1) * PP A 0 r ^ 2) / ‖x - cen A‖
    rcases le_total 1.675 r with q | q
    --> q : 1.675 ≤ r
    · simp [tz0 q]
    --> q : r ≤ 1.675
    · rw [max_eq_right (by linarith)]
  rw [← this]
  --> ⊢ |… - aa A v ^ 2 * ∫ (y : Space), 1 / ‖y - x‖ * Ph A y ^ 2| ≤ …
  refine crossU h hv (c := 1/‖x-cen A‖) (by fun_prop) n fun y => ?_
  --> y : Space
  --> ⊢ |1 / ‖y - x‖ - 1 / ‖x - cen A‖| * tt ‖y - cen A‖ ≤ 1.675 / (2 * ‖x - cen A‖ ^ 3) * |De A x y|
  rcases le_total 1.675 ‖y-cen A‖ with q | q
  --> q : 1.675 ≤ ‖y - cen A‖
  · rw [tz0 q, mul_zero]; /-> ⊢ 0 ≤ 1.675 / (2 * ‖x - cen A‖ ^ 3) * |De A x y| -/ positivity
  --> q : ‖y - cen A‖ ≤ 1.675
  have t := tri A x y; have p := norm_nonneg (y-cen A)
  --> t : ‖x - cen A‖ ≤ ‖y - x‖ + ‖y - cen A‖;  p : 0 ≤ ‖y - cen A‖
  rw [tin q, De]; generalize ‖y-cen A‖ = s at *; generalize ‖y-x‖ = r at *; generalize ‖x-cen A‖ = d at *
  --> s : ℝ;  q : s ≤ 1.675;  p : 0 ≤ s;  r d : ℝ;  k : 2.55 ≤ d
  --> this : ∫ (y : Space), 1 / ‖y - x‖ * Ph A y ^ 2 = 1 / d;  t : d ≤ r + s
  --> ⊢ |1 / r - 1 / d| * (1.675 - s) ≤ 1.675 / (2 * d ^ 3) * |r ^ 2 - d ^ 2|
  have r0 : 0 < r := by linarith
  have d0 : 0 < d := by linarith
  rw [abs_sub_comm, show 1/d-1/r = (r^2-d^2)/(r*d*(r+d)) by field_simp; ring, abs_div, abs_of_pos (by positivity : 0 < r*d*(r+d)), div_mul_comm]
  --> ⊢ (1.675 - s) / (r * d * (r + d)) * |r ^ 2 - d ^ 2| ≤ 1.675 / (2 * d ^ 3) * |r ^ 2 - d ^ 2|
  refine mul_le_mul_of_nonneg_right ?_ (abs_nonneg _)
  --> ⊢ (1.675 - s) / (r * d * (r + d)) ≤ 1.675 / (2 * d ^ 3)
  rw [div_le_div_iff₀ (by positivity) (by positivity)]
  --> ⊢ (1.675 - s) * (2 * d ^ 3) ≤ 1.675 * (r * d * (r + d))
  have : (1.675-s)*(2*d^2) ≤ 1.675*(r*(r+d)) := by nlinarith [mul_nonneg (mul_nonneg p d0.le) (sub_nonneg.2 k), sq_nonneg (r-d), mul_le_mul_of_nonneg_left t d0.le, mul_nonneg p d0.le]
  nlinarith [mul_le_mul_of_nonneg_left this d0.le]
lemma Ceb {e} (h : e ∈ range 10) {q s : ℝ} (p : 0 ≤ d) (s0 : 0 ≤ s) (k : d ≤ q+s) : tt s*GG e q ≤ Ce e d := by
  have a := ea0 h
  --> a : 0 < ea e
  have : tt s ≤ 1.675*exp (-s/1.675) := max_le (by positivity) (by have := add_one_le_exp (-s/1.675); norm_num at this ⊢; /-> this : -s / (67 / 40) + 1 ≤ rexp (-s / (67 / 40))  ⊢ 67 / 40 ≤ 67 / 40 * rexp (-s / (67 / 40)) + s -/ linarith)
  have m0 : 0 ≤ min d (1/(3.35*ea e)) := by positivity
  have m1 := (le_div_iff₀ (by positivity)).1 (min_le_right d (1/(3.35*ea e)))
  --> m1 : min d (1 / (3.35 * ea e)) * (3.35 * ea e) ≤ 1
  unfold Ce GG; generalize min d _ = m at *
  --> m : ℝ;  m0 : 0 ≤ m;  m1 : m * (3.35 * ea e) ≤ 1
  --> ⊢ tt s * rexp (-ea e * q ^ 2) ≤ 1.675 * rexp (-ea e * (2 * d * m - m ^ 2))
  grw [this, mul_assoc, ← exp_add]; gcongr 2; norm_num at m1 ⊢
  --> m1 : m * (67 / 20 * ea e) ≤ 1  ⊢ ea e * (2 * d * m - m ^ 2) + -s / (67 / 40) ≤ ea e * q ^ 2
  nlinarith [mul_nonneg a.le (sq_nonneg (q-m)), mul_le_mul_of_nonneg_left k (mul_nonneg a.le m0), mul_le_mul_of_nonneg_left m1 s0]
lemma Kb (p : 0 ≤ d) (q : d ≤ ‖x-cen A‖) (y) : |KK ‖y-x‖-KK ‖x-cen A‖| *tt ‖y-cen A‖ ≤ C1 d*|De A x y| ∧ (KK ‖y-x‖-KK ‖x-cen A‖+K1 ‖x-cen A‖*De A x y)*tt ‖y-cen A‖ ≤ C2 d*De A x y^2 := by
  have tg (e a b) : GG e a*(1-ea e*(b^2-a^2)) ≤ GG e b := by
    unfold GG; grw [one_sub_le_exp_neg, ← exp_add]; apply le_of_eq; congr 1; /-> ⊢ -ea e * a ^ 2 + -(ea e * (b ^ 2 - a ^ 2)) = -ea e * b ^ 2 -/ ring
  have t := t0 ‖y-cen A‖
  --> t : 0 ≤ tt ‖y - cen A‖
  have k (e) (h : e ∈ range 10) : |GG e ‖y-x‖-GG e ‖x-cen A‖| *tt ‖y-cen A‖ ≤ ea e*Ce e d*|De A x y| := by
    have a := Ceb h p (norm_nonneg _) (q.trans (tri A x y))
    --> a : tt ‖y - cen A‖ * GG e ‖y - x‖ ≤ Ce e d
    have b := Ceb h p (norm_nonneg (y-cen A)) (q.trans (le_add_of_nonneg_right (norm_nonneg _)))
    --> b : tt ‖y - cen A‖ * GG e ‖x - cen A‖ ≤ Ce e d
    have e0 := ea0 h
    --> e0 : 0 < ea e
    have u (r s) (z : tt ‖y-cen A‖*GG e r ≤ Ce e d) : (GG e r-GG e s)*tt ‖y-cen A‖ ≤ ea e*Ce e d*|s^2-r^2| := by
      have := G0 e r
      --> this : 0 < GG e r
      grw [← z, ← le_abs_self, ← tg e r s]; /-> ⊢ (GG e r - GG e r * (1 - ea e * (s ^ 2 - r ^ 2))) * tt ‖y - cen A‖ ≤ ea e * (tt ‖y - cen A‖ * GG e r) * (s ^ 2 - r ^ 2) -/ linarith
    rcases abs_choice (GG e ‖y-x‖-GG e ‖x-cen A‖) with z | z <;> rw [z, De]
    --> z : |GG e ‖y - x‖ - GG e ‖x - cen A‖| = GG e ‖y - x‖ - GG e ‖x - cen A‖
    --> ⊢ (GG e ‖y - x‖ - GG e ‖x - cen A‖) * tt ‖y - cen A‖ ≤ ea e * Ce e d * |‖y - x‖ ^ 2 - ‖x - cen A‖ ^ 2|
    · rw [abs_sub_comm]; /-> ⊢ (GG e ‖y - x‖ - GG e ‖x - cen A‖) * tt ‖y - cen A‖ ≤ ea e * Ce e d * |‖x - cen A‖ ^ 2 - ‖y - x‖ ^ 2| -/ exact u _ _ a
    --> z : |GG e ‖y - x‖ - GG e ‖x - cen A‖| = -(GG e ‖y - x‖ - GG e ‖x - cen A‖)
    --> ⊢ -(GG e ‖y - x‖ - GG e ‖x - cen A‖) * tt ‖y - cen A‖ ≤ ea e * Ce e d * |‖y - x‖ ^ 2 - ‖x - cen A‖ ^ 2|
    · rw [neg_sub]; /-> ⊢ (GG e ‖x - cen A‖ - GG e ‖y - x‖) * tt ‖y - cen A‖ ≤ ea e * Ce e d * |‖y - x‖ ^ 2 - ‖x - cen A‖ ^ 2| -/ exact u _ _ b
  simp only [KK, K1, C1, C2, sum_mul, ← sum_sub_distrib, ← sum_add_distrib, ← mul_sub]
  --> ⊢ |∑ x_1 ∈ range 10, kc x_1 * (GG x_1 ‖y - x‖ - GG x_1 ‖x - cen A‖)| * tt ‖y - cen A‖ ≤ ∑ i ∈ range 10, kc i * ea i * Ce i d * |De A x y| ∧ ∑ i ∈ range 10, (kc i * (GG i ‖y - x‖ - GG i ‖x - cen A‖) + kc i * ea i * GG i ‖x - cen A‖ * De A x y) * tt ‖y - cen A‖ ≤ ∑ i ∈ range 10, kc i * ea i ^ 2 * Ce i d * De A x y ^ 2
  constructor
  --> ⊢ |∑ x_1 ∈ range 10, kc x_1 * (GG x_1 ‖y - x‖ - GG x_1 ‖x - cen A‖)| * tt ‖y - cen A‖ ≤ ∑ i ∈ range 10, kc i * ea i * Ce i d * |De A x y|
  · grw [abs_sum_le_sum_abs, sum_mul]; refine sum_le_sum fun e h => ?_
    --> e : ℕ;  h : e ∈ range 10
    --> ⊢ |kc e * (GG e ‖y - x‖ - GG e ‖x - cen A‖)| * tt ‖y - cen A‖ ≤ kc e * ea e * Ce e d * |De A x y|
    rw [abs_mul, abs_of_nonneg (kc0 h)]; /-> ⊢ kc e * |GG e ‖y - x‖ - GG e ‖x - cen A‖| * tt ‖y - cen A‖ ≤ kc e * ea e * Ce e d * |De A x y| -/ linarith [mul_le_mul_of_nonneg_left (k e h) (kc0 h)]
  --> ⊢ ∑ i ∈ range 10, (kc i * (GG i ‖y - x‖ - GG i ‖x - cen A‖) + kc i * ea i * GG i ‖x - cen A‖ * De A x y) * tt ‖y - cen A‖ ≤ ∑ i ∈ range 10, kc i * ea i ^ 2 * Ce i d * De A x y ^ 2
  · refine sum_le_sum fun e h => ?_
    --> e : ℕ;  h : e ∈ range 10
    --> ⊢ (kc e * (GG e ‖y - x‖ - GG e ‖x - cen A‖) + kc e * ea e * GG e ‖x - cen A‖ * De A x y) * tt ‖y - cen A‖ ≤ kc e * ea e ^ 2 * Ce e d * De A x y ^ 2
    have e0 := ea0 h; have k0 := kc0 h
    --> e0 : 0 < ea e;  k0 : 0 ≤ kc e
    have a := mul_le_mul_of_nonneg_left (k e h) (by positivity : 0 ≤ kc e*ea e*|De A x y|)
    --> a : kc e * ea e * |De A x y| * (|GG e ‖y - x‖ - GG e ‖x - cen A‖| * tt ‖y - cen A‖) ≤ kc e * ea e * |De A x y| * (ea e * Ce e d * |De A x y|)
    have b := mul_le_mul_of_nonneg_left (neg_le_abs ((GG e ‖y-x‖-GG e ‖x-cen A‖)*De A x y)) (by positivity : 0 ≤ kc e*ea e*tt ‖y-cen A‖)
    --> b : kc e * ea e * tt ‖y - cen A‖ * -((GG e ‖y - x‖ - GG e ‖x - cen A‖) * De A x y) ≤ kc e * ea e * tt ‖y - cen A‖ * |(GG e ‖y - x‖ - GG e ‖x - cen A‖) * De A x y|
    have c := mul_le_mul_of_nonneg_left (tg e ‖y-x‖ ‖x-cen A‖) (mul_nonneg k0 t)
    --> c : kc e * tt ‖y - cen A‖ * (GG e ‖y - x‖ * (1 - ea e * (‖x - cen A‖ ^ 2 - ‖y - x‖ ^ 2))) ≤ kc e * tt ‖y - cen A‖ * GG e ‖x - cen A‖
    rw [abs_mul] at b; rw [← sq_abs (De A x y)]; unfold De at *; linarith
def ind (A : ℕ) (y : Space) : ℝ := if ‖y-cen A‖ < 1.675 then 1 else 0
@[fun_prop] lemma inds (A) : Slow (ind A) := .of_bounded (Measurable.ite (measurableSet_lt (by fun_prop) (by fun_prop)) (by fun_prop) (by fun_prop)) 1 fun y => by unfold ind; /-> ⊢ |if ‖y - cen A‖ < 1.675 then 1 else 0| ≤ 1 -/ split <;> simp
def ss (x y : Space) := 1/‖y-x‖-KK ‖y-x‖
@[fun_prop] lemma ssw (x) : Weight (ss x) := by unfold ss; /-> ⊢ Weight fun y => 1 / ‖y - x‖ - KK ‖y - x‖ -/ fun_prop
lemma ssp (x) : ∀ᵐ y, 0 ≤ ss x y ∧ 1 ≤ ss x y*PQ ‖y-x‖ := (volume.ae_ne x).mono fun y h => by
  --> ⊢ 0 ≤ ss x y ∧ 1 ≤ ss x y * PQ ‖y - x‖
  have : 1/PQ ‖y-x‖ ≤ ss x y := le_sub_iff_add_le'.2 (KP (norm_sub_pos_iff.2 h))
  exact ⟨(one_div_pos.2 (PQ0 _)).le.trans this, (div_le_iff₀ (PQ0 _)).1 this⟩
lemma DDm (A k) {a b : ℝ} (p : 0 ≤ a) (q : a ≤ b) : 0 ≤ DD A (k+1) a ∧ DD A (k+1) a ≤ DD A (k+1) b := by
  have := MM0 A 0 k 2; have := MM0 A 0 k 4; unfold DD; /-> this✝ : 0 ≤ MM A 0 (k + 1) 2;  this : 0 ≤ MM A 0 (k + 1) 4  ⊢ 0 ≤ MM A 0 (k + 1) 4 + 4 / 3 * a ^ 2 * MM A 0 (k + 1) 2 ∧ MM A 0 (k + 1) 4 + 4 / 3 * a ^ 2 * MM A 0 (k + 1) 2 ≤ MM A 0 (k + 1) 4 + 4 / 3 * b ^ 2 * MM A 0 (k + 1) 2 -/ exact ⟨by positivity, by gcongr⟩
lemma elec (h : A < 3) (hv : Rapid v) (x) : aa A v*(∫ y, 1/‖y-x‖*Ph A y*v y) ≤ (∫ y, ind A y*(ss x y*v y^2))+et A 7*YY A v+aa A v^2*(bb A+LB A ‖x-cen A‖+rem A ‖x-cen A‖) := by
  have h5 : A < 5 := by omega
  have n := et0 h5 7
  --> n : 0 < et A 7
  have d0 := norm_nonneg (x-cen A)
  --> d0 : 0 ≤ ‖x - cen A‖
  have a2 := sq_nonneg (aa A v)
  --> a2 : 0 ≤ aa A v ^ 2
  rcases cells d0 with k | ⟨i, hi, p, q, r⟩
  --> k : 1000 ≤ ‖x - cen A‖
  · have a := (abs_le.1 (nucl (x := x) h hv n (by linarith))).2
    --> a : (aa A v * ∫ (y : Space), 1 / ‖y - x‖ * Ph A y * v y) - aa A v ^ 2 * (1 / ‖x - cen A‖) ≤ et A 7 * YY A v + aa A v ^ 2 * NC A ‖x - cen A‖ / (4 * et A 7)
    have b : 0 ≤ ∫ y, ind A y*(ss x y*v y^2) := integral_nonneg_of_ae ((ssp x).mono fun y ⟨k, _⟩ => by simp only [ind, Pi.zero_apply]; /-> y : Space;  x✝ : 0 ≤ ss x y ∧ 1 ≤ ss x y * PQ ‖y - x‖;  k : 0 ≤ ss x y;  right✝ : 1 ≤ ss x y * PQ ‖y - x‖  ⊢ 0 ≤ (if ‖y - cen A‖ < 1.675 then 1 else 0) * (ss x y * v y ^ 2) -/ positivity)
    have c : NC A ‖x-cen A‖ ≤ NC A 1000 := by
      have e (d : ℝ) (h : 0 < d) : NC A d = (1.675/2)^2*(MM A 0 1 4/d^6+4/3*MM A 0 1 2/d^4) := by unfold NC DD; /-> ⊢ (1.675 / (2 * d ^ 3)) ^ 2 * (MM A 0 1 4 + 4 / 3 * d ^ 2 * MM A 0 1 2) = … -/ field_simp
      have : 0 ≤ MM A 0 1 2 := MM0 ..
      have : 0 ≤ MM A 0 1 4 := MM0 ..
      rw [e _ (by linarith), e _ (by norm_num)]; /-> ⊢ (1.675 / 2) ^ 2 * (MM A 0 1 4 / ‖x - cen A‖ ^ 6 + 4 / 3 * MM A 0 1 2 / ‖x - cen A‖ ^ 4) ≤ (1.675 / 2) ^ 2 * (MM A 0 1 4 / 1000 ^ 6 + 4 / 3 * MM A 0 1 2 / 1000 ^ 4) -/ gcongr
    have l : 0 ≤ LB A ‖x-cen A‖ := Sn (lb0 h5) _
    have u := one_div_le_one_div_of_le (by norm_num) k
    --> u : 1 / ‖x - cen A‖ ≤ 1 / 1000
    grw [← l, ← rem0 h5, ← (hf.2.2.2.2.2.2.2.1 A h).2, ← c, ← u]; /-> ⊢ … ≤ … + aa A v ^ 2 * (1 / ‖x - cen A‖ + NC A ‖x - cen A‖ / (4 * et A 7) + 0 + 0) -/ linear_combination a+b
  --> i : ℕ;  hi : i < nr;  p : 0 ≤ rr i;  q : rr i ≤ ‖x - cen A‖;  r : ‖x - cen A‖ ≤ rr (i + 1)
  have K := Kb p q
  --> K : ∀ (y : Space), |KK ‖y - x‖ - KK ‖x - cen A‖| * tt ‖y - cen A‖ ≤ C1 (rr i) * |De A x y| ∧ (KK ‖y - x‖ - KK ‖x - cen A‖ + K1 ‖x - cen A‖ * De A x y) * tt ‖y - cen A‖ ≤ C2 (rr i) * De A x y ^ 2
  have c1 := (abs_le.1 (crossU h hv (U := fun y => KK ‖y-x‖) (by fun_prop) n fun y => (K y).1)).2
  --> c1 : (aa A v * ∫ (y : Space), KK ‖y - x‖ * Ph A y * v y) - aa A v ^ 2 * ∫ (y : Space), KK ‖y - x‖ * Ph A y ^ 2 ≤ et A 7 * YY A v + aa A v ^ 2 * (C1 (rr i) ^ 2 * DD A 1 ‖x - cen A‖) / (4 * et A 7)
  have c2 : ∫ y, KK ‖y-x‖*Ph A y^2 ≤ KK ‖x-cen A‖-K1 ‖x-cen A‖*MM A 0 6 2+C2 (rr i)*DD A 5 ‖x-cen A‖ := by
    trans ∫ y, Dn A 0 5 y*(KK ‖x-cen A‖+ -K1 ‖x-cen A‖*De A x y+0*De A x y^2)+Dn A 0 4 y*(0+0*De A x y+C2 (rr i)*De A x y^2)
    --> ⊢ … ≤ ∫ (y : Space), Dn A 0 5 y * (KK ‖x - cen A‖ + -K1 ‖x - cen A‖ * De A x y + 0 * De A x y ^ 2) + Dn A 0 4 y * (0 + 0 * De A x y + C2 (rr i) * De A x y ^ 2)
    · refine integral_mono (by fun_prop) (by fun_prop) fun y => ?_
      --> y : Space  ⊢ KK ‖y - x‖ * Ph A y ^ 2 ≤ …
      have := mul_le_mul_of_nonneg_left (K y).2 (Dn0 A 0 4 y)
      --> this : Dn A 0 4 y * ((KK ‖y - x‖ - KK ‖x - cen A‖ + K1 ‖x - cen A‖ * De A x y) * tt ‖y - cen A‖) ≤ Dn A 0 4 y * (C2 (rr i) * De A x y ^ 2)
      simp only [Ph2, Dn] at this ⊢; /-> this : tt ‖y - cen A‖ ^ (4 + 1) * PP A 0 ‖y - cen A‖ ^ 2 * … ≤ tt ‖y - cen A‖ ^ (4 + 1) * PP A 0 ‖y - cen A‖ ^ 2 * (C2 (rr i) * De A x y ^ 2)  ⊢ KK ‖y - x‖ * (tt ‖y - cen A‖ ^ (5 + 1) * PP A 0 ‖y - cen A‖ ^ 2) ≤ tt ‖y - cen A‖ ^ (5 + 1) * PP A 0 ‖y - cen A‖ ^ 2 * … + tt ‖y - cen A‖ ^ (4 + 1) * PP A 0 ‖y - cen A‖ ^ 2 * … -/ linear_combination this
    --> ⊢ ∫ (y : Space), Dn A 0 5 y * (KK ‖x - cen A‖ + -K1 ‖x - cen A‖ * De A x y + 0 * De A x y ^ 2) + Dn A 0 4 y * (0 + 0 * De A x y + C2 (rr i) * De A x y ^ 2) ≤ …
    rw [integral_add (by fun_prop) (by fun_prop), angD, angD]; /-> ⊢ KK ‖x - cen A‖ * MM A 0 (5 + 1) 0 + -K1 ‖x - cen A‖ * MM A 0 (5 + 1) 2 + 0 * DD A (5 + 1) ‖x - cen A‖ + (0 * MM A 0 (4 + 1) 0 + 0 * MM A 0 (4 + 1) 2 + C2 (rr i) * DD A (4 + 1) ‖x - cen A‖) ≤ … -/ simp [M1 h]
  have c3 := newt1 A p q
  --> c3 : ∫ (y : Space), 1 / ‖y - x‖ * Ph A y ^ 2 ≤ Un A (rr i)
  have sP : Slow PQ := by unfold PQ; /-> ⊢ Slow fun r => pq 0 + pq 1 * r ^ 2 + pq 2 * r ^ 4 -/ fun_prop
  have c4 : ∫ y, PQ ‖y-x‖*Ph A y^2 = Pb A ‖x-cen A‖ := by
    have := angD A 5 x (PQ ‖x-cen A‖) (pq 1+2*pq 2*‖x-cen A‖^2) (pq 2)
    --> this : ∫ (y : Space), Dn A 0 5 y * (PQ ‖x - cen A‖ + (pq 1 + 2 * pq 2 * ‖x - cen A‖ ^ 2) * De A x y + pq 2 * De A x y ^ 2) = PQ ‖x - cen A‖ * MM A 0 (5 + 1) 0 + (pq 1 + 2 * pq 2 * ‖x - cen A‖ ^ 2) * MM A 0 (5 + 1) 2 + pq 2 * DD A (5 + 1) ‖x - cen A‖
    rw [M1 h, mul_one] at this
    --> this : … = PQ ‖x - cen A‖ + … + pq 2 * DD A (5 + 1) ‖x - cen A‖
    exact (icongr fun y => by simp only [Ph2, PQ, De]; ring).trans this
  obtain ⟨-, -, -, p1, p2, -⟩ := hf.1
  --> p1 : 0 ≤ pq 1;  p2 : 0 ≤ pq 2
  have m2 : 0 ≤ MM A 0 6 2 := MM0 ..
  have P0 : 0 < Pb A ‖x-cen A‖ := add_pos_of_pos_of_nonneg (add_pos_of_pos_of_nonneg (PQ0 _) (by positivity)) (mul_nonneg p2 (DDm A 5 d0 r).1)
  have B : 3/4*(∫ y, KK ‖y-x‖*Ph A y^2)+(∫ y, 1/‖y-x‖*Ph A y^2)/4-1/(4*Pb A ‖x-cen A‖)+C1 (rr i)^2*DD A 1 ‖x-cen A‖/(4*et A 7) ≤ bb A+LB A ‖x-cen A‖+rem A ‖x-cen A‖ := by
    refine le_trans ?_ (((hf.2.2.2.2.2.2.2.1 A h).1 i hi).trans (add_le_add (add_le_add le_rfl (San (lb0 h5) d0 r)) (reman h5 r)))
    --> ⊢ … ≤ BB A (rr i) (rr (i + 1))
    have : 0 ≤ C2 (rr i) := sum_nonneg fun e h => by have := kc0 h; unfold Ce; /-> e : ℕ;  h : e ∈ range 10;  this : 0 ≤ kc e  ⊢ 0 ≤ kc e * ea e ^ 2 * (1.675 * rexp (-ea e * (2 * rr i * min (rr i) (1 / (3.35 * ea e)) - min (rr i) (1 / (3.35 * ea e)) ^ 2))) -/ positivity
    have : KK ‖x-cen A‖ ≤ KK (rr i) := San kc0 p q
    have : K1 (rr (i+1)) ≤ K1 ‖x-cen A‖ := San (fun h => mul_nonneg (kc0 h) (ea0 h).le) d0 r
    have := (DDm A 4 d0 r).2; have := (DDm A 0 d0 r).2; have := (DDm A 5 d0 r).2; have := PQm d0 r
    --> this✝² : DD A (4 + 1) ‖x - cen A‖ ≤ DD A (4 + 1) (rr (i + 1))
    --> this✝¹ : DD A (0 + 1) ‖x - cen A‖ ≤ DD A (0 + 1) (rr (i + 1))
    --> this✝ : DD A (5 + 1) ‖x - cen A‖ ≤ DD A (5 + 1) (rr (i + 1));  this : PQ ‖x - cen A‖ ≤ PQ (rr (i + 1))
    have : Pb A ‖x-cen A‖ ≤ Pb A (rr (i+1)) := by unfold Pb; /-> ⊢ PQ ‖x - cen A‖ + (pq 1 + 2 * pq 2 * ‖x - cen A‖ ^ 2) * MM A 0 6 2 + pq 2 * DD A 6 ‖x - cen A‖ ≤ PQ (rr (i + 1)) + (pq 1 + 2 * pq 2 * rr (i + 1) ^ 2) * MM A 0 6 2 + pq 2 * DD A 6 (rr (i + 1)) -/ gcongr
    grw [c2, c3]; unfold BB; /-> ⊢ 3 / 4 * (KK ‖x - cen A‖ - K1 ‖x - cen A‖ * MM A 0 6 2 + C2 (rr i) * DD A 5 ‖x - cen A‖) + Un A (rr i) / 4 - 1 / (4 * Pb A ‖x - cen A‖) + … ≤ 3 / 4 * (KK (rr i) - K1 (rr (i + 1)) * MM A 0 6 2 + C2 (rr i) * DD A 5 (rr (i + 1))) + Un A (rr i) / 4 - 1 / (4 * Pb A (rr (i + 1))) + C1 (rr i) ^ 2 * DD A 1 (rr (i + 1)) / (4 * et A 7) -/ gcongr
  have S (a t : ℝ) : ∫ y, 2*t*(Ph A y*v y)-t*a*Ph A y^2-t^2*(PQ ‖y-x‖*Ph A y^2)+a*(1/‖y-x‖*Ph A y*v y-KK ‖y-x‖*Ph A y*v y)-a^2/4*(1/‖y-x‖*Ph A y^2-KK ‖y-x‖*Ph A y^2) ≤ ∫ y, ind A y*(ss x y*v y^2) := by
    refine integral_mono_ae (by fun_prop) (by fun_prop) ((ssp x).mono fun y ⟨_, k⟩ => ?_)
    --> y : Space;  x✝ : 0 ≤ ss x y ∧ 1 ≤ ss x y * PQ ‖y - x‖;  left✝ : 0 ≤ ss x y
    --> k : 1 ≤ ss x y * PQ ‖y - x‖  ⊢ (fun y => …) y ≤ (fun y => ind A y * (ss x y * v y ^ 2)) y
    simp only [ind]; split_ifs with z
    --> z : ‖y - cen A‖ < 1.675  ⊢ … ≤ 1 * (ss x y * v y ^ 2)
    · refine le_of_mul_le_mul_left ?_ (PQ0 ‖y-x‖); unfold ss at *
      --> x✝ : 0 ≤ 1 / ‖y - x‖ - KK ‖y - x‖ ∧ 1 ≤ (1 / ‖y - x‖ - KK ‖y - x‖) * PQ ‖y - x‖
      --> left✝ : 0 ≤ 1 / ‖y - x‖ - KK ‖y - x‖;  k : 1 ≤ (1 / ‖y - x‖ - KK ‖y - x‖) * PQ ‖y - x‖
      --> ⊢ PQ ‖y - x‖ * (… - …) ≤ PQ ‖y - x‖ * (1 * ((1 / ‖y - x‖ - KK ‖y - x‖) * v y ^ 2))
      linarith [mul_le_mul_of_nonneg_left k (sq_nonneg (v y-a*Ph A y/2)), sq_nonneg (v y-a*Ph A y/2-t*PQ ‖y-x‖*Ph A y)]
    --> z : ¬‖y - cen A‖ < 1.675  ⊢ … ≤ 0 * (ss x y * v y ^ 2)
    · simp [Ph, phz (not_lt.1 z)]
  isplit at S; rw [c4, Ph1 h, ← aa] at S
  --> S : ∀ (a t : ℝ), 2 * t * aa A v - t * a * 1 - t ^ 2 * Pb A ‖x - cen A‖ + a * ((∫ (a : Space), 1 / ‖a - x‖ * Ph A a * v a) - ∫ (a : Space), KK ‖a - x‖ * Ph A a * v a) - a ^ 2 / 4 * ((∫ (a : Space), 1 / ‖a - x‖ * Ph A a ^ 2) - ∫ (a : Space), KK ‖a - x‖ * Ph A a ^ 2) ≤ …
  have e : (aa A v/(2*Pb A ‖x-cen A‖))^2*Pb A ‖x-cen A‖ = aa A v^2/(4*Pb A ‖x-cen A‖) := by field_simp; /-> ⊢ aa A v ^ 2 * 4 = aa A v ^ 2 * 2 ^ 2 -/ ring
  linear_combination S (aa A v) (aa A v/(2*Pb A ‖x-cen A‖))+c1+mul_le_mul_of_nonneg_left B a2+e
end W
end
end

-- Module S1
section
noncomputable section
namespace W
open QM Finset Function Numerics Real
variable [F : Fact N.Facts] {A l : ℕ} {a b r : ℝ} {R : ℝ → ℝ}
lemma eta0 (h : A < 5) : 0 ≤ eta A := by
  have := et0 h 5; have := et0 h 6; have := et0 h 7
  --> this✝¹ : 0 < et A 5;  this✝ : 0 < et A 6;  this : 0 < et A 7
  have : 0 ≤ ∑ B ∈ range 5, if B = A then 0 else ZZ B*et A B := sum_nonneg fun B k => by
    --> B : ℕ;  k : B ∈ range 5  ⊢ 0 ≤ if B = A then 0 else ZZ B * et A B
    have := Z0 B; have := et0 h B (by simp at k; omega); /-> this✝ : 0 ≤ ZZ B;  this : 0 < et A B -/ positivity
  unfold eta; /-> ⊢ 0 ≤ (∑ B ∈ range 5, if B = A then 0 else ZZ B * et A B) + et A 5 + et A 6 + 17 * et A 7 -/ positivity
lemma WM0 (A) : 0 ≤ WM A 6 := by have := s0; have := MM0 A 0 5 0; have := MM0 A 0 5 2; unfold WM; /-> this✝¹ : 0 < sw;  this✝ : 0 ≤ MM A 0 (5 + 1) 0;  this : 0 ≤ MM A 0 (5 + 1) 2  ⊢ 0 ≤ (1 + sw * RA A ^ 2) * MM A 0 6 0 + sw * MM A 0 6 2 -/ positivity
lemma wm0 (A r) : 1 ≤ wm A r := le_add_of_nonneg_right (by have := s0; /-> this : 0 < sw  ⊢ 0 ≤ sw * max 0 (RA A - r) ^ 2 -/ positivity)
lemma wmp (A r) : 0 < wm A r := one_pos.trans_le (wm0 ..)
@[fun_prop] lemma XXc (A) : Continuous fun r => XX A r r := by
  have : Continuous (wm A) := by unfold wm; /-> ⊢ Continuous fun r => 1 + sw * max 0 (RA A - r) ^ 2 -/ fun_prop
  unfold XX; /-> ⊢ Continuous fun r => uz A + ∑ e ∈ range 10, min (uc A e * GG e r) (uc A e * GG e r) - 2 * WM A 6 * rem A r / wm A r - eta A * tt r ^ 3 -/ fun_prop (disch := exact fun _ => (wmp ..).ne')
@[fun_prop] lemma omc (A) : Continuous (om A) := by unfold om; /-> ⊢ Continuous fun q => oz + ∑ k ∈ range 15, oc A k * max 0 (okn (k + 1) - max q (okn k)) -/ fun_prop
@[fun_prop] lemma oms (A) : Slow (om A) := by unfold om; /-> ⊢ Slow fun q => oz + ∑ k ∈ range 15, oc A k * max 0 (okn (k + 1) - max q (okn k)) -/ fun_prop
lemma minb {c x : ℝ} (p : a ≤ x) (q : x ≤ b) : min (c*a) (c*b) ≤ c*x := by
  rcases le_total 0 c with h | h
  --> h : 0 ≤ c
  exacts [min_le_of_left_le (by nlinarith), min_le_of_right_le (by nlinarith)]
lemma betm (h : A < 5) (l) (p : 0 ≤ a) (q : a ≤ r) (s : r ≤ b) : bet A l a b ≤ bet A l r r := by
  have r0 := p.trans q
  --> r0 : 0 ≤ r
  have x : XX A a b ≤ XX A r r := by
    have := eta0 h; have := WM0 A; have := rem0 h a; have := reman h q; have := t0 r; have := tan q; have := wmp A b; have := s0
    --> this✝⁶ : 0 ≤ eta A;  this✝⁵ : 0 ≤ WM A 6;  this✝⁴ : 0 ≤ rem A a;  this✝³ : rem A r ≤ rem A a
    --> this✝² : 0 ≤ tt r;  this✝¹ : tt r ≤ tt a;  this✝ : 0 < wm A b;  this : 0 < sw
    have : wm A b ≤ wm A r := by unfold wm; /-> ⊢ 1 + sw * max 0 (RA A - b) ^ 2 ≤ 1 + sw * max 0 (RA A - r) ^ 2 -/ gcongr
    refine sub_le_sub (sub_le_sub (add_le_add le_rfl (sum_le_sum fun e k => ?_)) (by gcongr)) (by gcongr)
    --> e : ℕ;  k : e ∈ range 10
    --> ⊢ min (uc A e * GG e a) (uc A e * GG e b) ≤ min (uc A e * GG e r) (uc A e * GG e r)
    rw [min_self, min_comm]; /-> ⊢ min (uc A e * GG e b) (uc A e * GG e a) ≤ uc A e * GG e r -/ exact minb (Gan k r0 s) (Gan k p q)
  have u := pow_le_pow_left₀ r0 s 2
  --> u : r ^ 2 ≤ b ^ 2
  have := Z0 A; have := oman h u
  --> this✝ : 0 ≤ ZZ A;  this : om A (b ^ 2) ≤ om A (r ^ 2)
  refine add_le_add (sub_le_sub ?_ (by gcongr)) (by gcongr)
  --> ⊢ min (a ^ 2 * XX A a b) (b ^ 2 * XX A a b) ≤ min (r ^ 2 * XX A r r) (r ^ 2 * XX A r r)
  rw [min_self]; grw [← x]; simp only [mul_comm _ (XX A a b)]; /-> ⊢ min (XX A a b * a ^ 2) (XX A a b * b ^ 2) ≤ XX A a b * r ^ 2 -/ exact minb (by gcongr) u
lemma gamm (h : A < 5) (l) {c d : ℝ} (p : 0 ≤ a) (q : a ≤ c) (r : 0 ≤ d) (s : d ≤ b) : gam A l a b ≤ gam A l c d ∧ sig A l a b ≤ sig A l c d := by
  have := p.trans q; have := r.trans s; have := Z0 A; have := eta0 h
  --> this✝² : 0 ≤ c;  this✝¹ : 0 ≤ b;  this✝ : 0 ≤ ZZ A;  this : 0 ≤ eta A
  have := ph0 A 2 b; have := ph0 A 1 c; have := ph0 A 0 b; have := ph0 A 0 d
  --> this✝² : 0 ≤ ph A 2 b;  this✝¹ : 0 ≤ ph A 1 c;  this✝ : 0 ≤ ph A 0 b;  this : 0 ≤ ph A 0 d
  have := phan A 2 s; have := phan A 1 q; have := phan A 0 s; have := t0 b; have := tan s; have := rem0 h b; have := reman h s
  --> this✝⁵ : ph A 2 b ≤ ph A 2 d;  this✝⁴ : ph A 1 c ≤ ph A 1 a;  this✝³ : ph A 0 b ≤ ph A 0 d
  --> this✝² : 0 ≤ tt b;  this✝¹ : tt b ≤ tt d;  this✝ : 0 ≤ rem A b;  this : rem A b ≤ rem A d
  have : 0 ≤ LB A b := Sn (lb0 h) _
  have : LB A b ≤ LB A d := San (lb0 h) r s
  unfold gam sig; split_ifs
  --> h✝ : l = 0
  --> ⊢ 2 * π * (a ^ 2 * ph A 2 b / 2 - b * ph A 1 a + ZZ A * a * ph A 0 b + a ^ 2 * (ph A 0 b * (2 * eta A * tt b ^ 3 + LB A b + 2 * rem A b))) ≤ 2 * π * (c ^ 2 * ph A 2 d / 2 - d * ph A 1 c + ZZ A * c * ph A 0 d + c ^ 2 * (ph A 0 d * (2 * eta A * tt d ^ 3 + LB A d + 2 * rem A d))) ∧ a ^ 2 * ph A 0 b ≤ c ^ 2 * ph A 0 d
  · constructor <;> gcongr
  --> h✝ : ¬l = 0  ⊢ 0 ≤ 0 ∧ 0 ≤ 0
  · simp
lemma aff (f : ℝ → ℝ) (p : a ≤ r) (q : r ≤ b) (u : 0 ≤ f a) (v : 0 ≤ f b) (e : ∀ x, f x = f 0+x*(f 1-f 0)) : 0 ≤ f r := by
  rw [e] at u v ⊢; /-> u : 0 ≤ f 0 + a * (f 1 - f 0);  v : 0 ≤ f 0 + b * (f 1 - f 0)  ⊢ 0 ≤ f 0 + r * (f 1 - f 0) -/ rcases le_total 0 (f 1-f 0) with h | h <;> nlinarith
def qf (p d : ℕ → ℝ) (al be D R I a r s g : ℝ) := al*D^2+be*R^2+2*a*g*R+2*D*(p 0*R+p 1*I+p 2*a)+(p 0+r*d 0)*R^2+2*(p 1+r*d 1)*R*I+2*(p 2+r*d 2)*R*a+d 3*I^2+2*d 4*I*a+d 5*a^2+2*s*R*(r*p 1*R+p 3*I+p 4*a)
def sl (A l i k : ℕ) := (PR A l k (i+1)-PR A l k i)/(rr (i+1)-rr i)
def pl (A l i : ℕ) (r : ℝ) (k : ℕ) := PR A l k i+(r-rr i)*sl A l i k
lemma pl1 {i} (h : i < nr) : pl A l i (rr (i+1)) = fun k => PR A l k (i+1) := by
  have := sub_pos.2 (hf.2.2.2.2.1.2.2.2 i h).1; ext; unfold pl sl; field_simp; /-> this : 0 < rr (i + 1) - rr i  ⊢ PR A l x✝ i + (PR A l x✝ (i + 1) - PR A l x✝ i) = PR A l x✝ (i + 1) -/ ring
lemma pl0 {i} : pl A l i (rr i) = fun k => PR A l k i := by ext; /-> ⊢ pl A l i (rr i) x✝ = PR A l x✝ i -/ simp [pl]
lemma cellq (h : A < 5) (hl : l < 2) {i} (hi : i < nr) (p : rr i ≤ r) (q : r ≤ rr (i+1)) (D R I a) : 0 ≤ qf (pl A l i r) (sl A l i) (om A (r^2)/2) (bet A l r r) D R I a r (sig A l r r) (gam A l r r) := by
  have z := (hf.2.2.2.2.1.2.2.2 i hi).2; have r0 := z.trans p
  --> z : 0 ≤ rr i;  r0 : 0 ≤ r
  let f (p x s g) := qf p (sl A l i) (om A (rr (i+1)^2)/2) (bet A l (rr i) (rr (i+1))) D R I a x s g
  have e (t) (ht : t < 2) (x s g) (k : psd 4 fun m n => RM A l i t x s g (if m ≤ n then m else n) (if m ≤ n then n else m)) : 0 ≤ f (fun k => PR A l k (i+t)) x s g := by
    refine (k fun m => if m = 0 then D else if m = 1 then R else if m = 2 then I else a).trans (le_of_eq ?_)
    --> ⊢ (∑ i_1 ∈ range 4, ∑ j ∈ range 4, (if i_1 = 0 then D else if i_1 = 1 then R else if i_1 = 2 then I else a) * (fun m n => RM A l i t x s g (if m ≤ n then m else n) (if m ≤ n then n else m)) i_1 j * if j = 0 then D else if j = 1 then R else if j = 2 then I else a) = f (fun k => PR A l k (i + t)) x s g
    interval_cases t <;> simp [sum_range_succ, RM, CT, cell, f, qf, sl] <;> ring
  have u := gamm h l z p r0 q; have v := gamm h l r0 q z p
  --> u : gam A l (rr i) (rr (i + 1)) ≤ gam A l r r ∧ sig A l (rr i) (rr (i + 1)) ≤ sig A l r r
  --> v : gam A l r r ≤ gam A l (rr (i + 1)) (rr i) ∧ sig A l r r ≤ sig A l (rr (i + 1)) (rr i)
  have k0 (t ht x hx s hs g hg) := e t ht _ _ _ (hf.2.2.2.2.2.2.2.2.1 A h l hl i hi t ht x hx s hs g hg)
  --> k0 : ∀ t < 2, ∀ x < 2, ∀ s < 2, ∀ g < 2, 0 ≤ f (fun k => PR A l k (i + t)) (CT l A i (18 + x)) (CT l A i (20 + s)) (CT l A i (22 + g))
  have k1 (t ht x hx s hs) := aff (f _ _ _) u.1 v.1 (k0 t ht x hx s hs 0 two_pos) (k0 t ht x hx s hs 1 one_lt_two) (by intro; simp only [f, qf]; /-> t : ℕ;  ht : t < 2;  x : ℕ;  hx : x < 2;  s : ℕ;  hs : s < 2  ⊢ (long) -/ ring)
  --> k1 : ∀ t < 2, ∀ x < 2, ∀ s < 2, 0 ≤ f (fun k => PR A l k (i + t)) (CT l A i (18 + x)) (CT l A i (20 + s)) (gam A l r r)
  have k2 (t ht x hx) := aff (fun s => f (fun k => PR A l k (i+t)) (CT l A i (18+x)) s (gam A l r r)) u.2 v.2 (k1 t ht x hx 0 two_pos) (k1 t ht x hx 1 one_lt_two) (by intro; simp only [f, qf]; /-> t : ℕ;  ht : t < 2;  x : ℕ;  hx : x < 2  ⊢ (long) -/ ring)
  --> k2 : ∀ t < 2, ∀ x < 2, 0 ≤ f (fun k => PR A l k (i + t)) (CT l A i (18 + x)) (sig A l r r) (gam A l r r)
  have k3 (t ht) := aff (fun x => f (fun k => PR A l k (i+t)) x (sig A l r r) (gam A l r r)) p q (k2 t ht 0 two_pos) (k2 t ht 1 one_lt_two) (by intro; simp only [f, qf]; /-> t : ℕ;  ht : t < 2  ⊢ (long) -/ ring)
  --> k3 : ∀ t < 2, 0 ≤ f (fun k => PR A l k (i + t)) r (sig A l r r) (gam A l r r)
  refine (aff (fun x => f (pl A l i x) r (sig A l r r) (gam A l r r)) p q (by rw [pl0]; exact k3 0 two_pos) (by rw [pl1 hi]; exact k3 1 one_lt_two) (by intro; simp only [f, qf, pl]; ring)).trans ?_
  --> ⊢ f (pl A l i r) r (sig A l r r) (gam A l r r) ≤ …
  have := betm h l z p q; have := oman h (pow_le_pow_left₀ r0 q 2)
  --> this✝ : bet A l (rr i) (rr (i + 1)) ≤ bet A l r r;  this : om A (rr (i + 1) ^ 2) ≤ om A (r ^ 2)
  simp only [f, qf]; gcongr
def VA (A : ℕ) (r : ℝ) := XX A r r-ZZ A/r
lemma VAe (A r) : r^2*VA A r = r^2*XX A r r-ZZ A*r := by
  by_cases h : r = 0
  --> h : r = 0
  · simp [h]
  --> h : ¬r = 0
  unfold VA; /-> ⊢ r ^ 2 * (XX A r r - ZZ A / r) = r ^ 2 * XX A r r - ZZ A * r -/ field_simp
lemma ricc (h : A < 5) (hl : l < 2) (t : Test R) (ha : a = ∫ r in Set.Ioi 0, sig A l r r*R r) :
    (PR A l 5 0-(PR A l 3 nr+2*PR A l 4 nr+PR A l 5 nr))*a^2 ≤ radialEnergy (fun r => om A (r^2)) (VA A) l R+2*a*∫ r in Set.Ioi 0, gam A l r r*R r := by
  have c := t.continuous
  --> c : Continuous R
  have t' : Test (deriv R) := t.pd 1
  have c' := t'.continuous
  --> c' : Continuous (deriv R)
  have cs : Continuous fun r => sig A l r r := by unfold sig; /-> ⊢ Continuous fun r => if l = 0 then r ^ 2 * ph A 0 r else 0 -/ split_ifs <;> fun_prop
  have cg : Continuous fun r => gam A l r r := by unfold gam LB; /-> ⊢ Continuous fun r => if l = 0 then 2 * π * (r ^ 2 * ph A 2 r / 2 - r * ph A 1 r + ZZ A * r * ph A 0 r + r ^ 2 * (ph A 0 r * (2 * eta A * tt r ^ 3 + ∑ e ∈ range 10, lc e * bq A e * GG e r + 2 * rem A r))) else 0 -/ split_ifs <;> fun_prop
  have cb : Continuous fun r => bet A l r r := by
    simp only [bet, min_self]; /-> ⊢ Continuous fun r => r ^ 2 * XX A r r - ZZ A * r + ↑l * om A (r ^ 2) -/ exact (((continuous_pow 2).mul (XXc A)).sub (by fun_prop)).add (by fun_prop)
  let L (r) := om A (r^2)/2*r^2*deriv R r*deriv R r+bet A l r r*R r*R r+2*a*(gam A l r r*R r)
  have c1 : Continuous fun r => om A (r^2)/2*r^2*deriv R r := by fun_prop
  have cL : Continuous L := ((c1.mul c').add ((cb.mul c).mul c)).add ((cg.mul c).const_mul _)
  have i1 := (t'.integrable_mul c1).fun_add (t.integrable_mul (cb.fun_mul c))
  --> i1 : Integrable (fun i => om A (i ^ 2) / 2 * i ^ 2 * deriv R i * deriv R i + bet A l i i * R i * R i) volume
  have i2 := (t.integrable_mul cg).const_mul (2*a)
  --> i2 : Integrable (fun x => 2 * a * (gam A l x x * R x)) volume
  have iL : Integrable L := i1.add i2
  let I (r) := ∫ x in (0:ℝ)..r, sig A l x x*R x
  let V (p : ℕ → ℝ) (r) := r*(p 0*R r^2+2*p 1*R r*I r+2*p 2*R r*a)+p 3*I r^2+2*p 4*I r*a+p 5*a^2+∫ x in (0:ℝ)..r, L x
  have st (i) (hi : i < nr) : V (pl A l i (rr i)) (rr i) ≤ V (pl A l i (rr (i+1))) (rr (i+1)) := by
    have D (r) : HasDerivAt (fun r => V (pl A l i r) r) (qf (pl A l i r) (sl A l i) (om A (r^2)/2) (bet A l r r) (r*deriv R r) (R r) (I r) a r (sig A l r r) (gam A l r r)) r := by
      have p (k) : HasDerivAt (pl A l i · k) _ r := (((hasDerivAt_id' r).sub_const _).mul_const _).const_add _
      --> p : ∀ (k : ℕ), HasDerivAt (fun x => pl A l i x k) (1 * sl A l i k) r
      have q (k) := (p k).const_mul 2
      --> q : ∀ (k : ℕ), HasDerivAt (fun y => 2 * pl A l i y k) (2 * (1 * sl A l i k)) r
      have d := (t.differentiable r).hasDerivAt
      --> d : HasDerivAt R (deriv R r) r
      have j : HasDerivAt I _ r := ((cs.fun_mul c).integral_hasStrictDerivAt 0 r).hasDerivAt
      --> j : HasDerivAt I (sig A l r r * R r) r
      exact ((((((hasDerivAt_id' r).mul ((((p 0).mul (d.pow 2)).add (((q 1).mul d).mul j)).add (((q 2).mul d).mul_const a))).add ((p 3).mul (j.pow 2))).add (((q 4).mul j).mul_const a)).add ((p 5).mul_const _)).add (cL.integral_hasStrictDerivAt 0 r).hasDerivAt).congr_deriv (by simp [qf, L]; ring)
    have o := (hf.2.2.2.2.1.2.2.2 i hi).1.le
    --> o : rr i ≤ rr (i + 1)
    exact monotoneOn_of_hasDerivWithinAt_nonneg (convex_Icc _ _) (fun r _ => (D r).continuousAt.continuousWithinAt) (fun r _ => (D r).hasDerivWithinAt) (fun r k => cellq h hl hi (interior_subset k).1 (interior_subset k).2 ..) ⟨le_rfl, o⟩ ⟨o, le_rfl⟩ o
  have al (i) (hi : i ≤ nr) : V (PR A l · 0) (rr 0) ≤ V (PR A l · i) (rr i) := by
    induction i with
    --> hi : 0 ≤ nr  ⊢ V (fun x => PR A l x 0) (rr 0) ≤ V (fun x => PR A l x 0) (rr 0)
    | zero => rfl
    --> ih : i ≤ nr → V (fun x => PR A l x 0) (rr 0) ≤ V (fun x => PR A l x i) (rr i);  hi : i + 1 ≤ nr
    --> ⊢ V (fun x => PR A l x 0) (rr 0) ≤ V (fun x => PR A l x (i + 1)) (rr (i + 1))
    | succ i ih => have := st i hi; rw [pl0, pl1 hi] at this; /-> this : V (fun k => PR A l k i) (rr i) ≤ V (fun k => PR A l k (i + 1)) (rr (i + 1)) -/ exact (ih (by omega)).trans this
  have z := al nr le_rfl
  --> z : V (fun x => PR A l x 0) (rr 0) ≤ V (fun x => PR A l x nr) (rr nr)
  have I1 : I 1000 = a := by
    rw [ha, ← intervalIntegral.integral_interval_add_Ioi (b := 1000) (t.integrable_mul cs).integrableOn (t.integrable_mul cs).integrableOn, setIntegral_eq_zero_of_forall_eq_zero, add_zero]
    --> ⊢ ∀ x ∈ Set.Ioi 1000, sig A l x x * R x = 0
    intro r (k : 1000 < r); /-> r : ℝ;  k : 1000 < r  ⊢ sig A l r r * R r = 0 -/ simp [sig, phz (by linarith : 1.675 ≤ r)]
  have I0 : I 0 = 0 := by simp [I]
  simp only [V, hf.2.2.2.2.1.2.1, hf.2.2.2.2.1.2.2.1, I1, I0, hf.2.2.2.2.2.2.2.2.2.1 A h l hl, intervalIntegral.integral_same] at z
  --> z : 0 * (PR A l 0 0 * R 0 ^ 2 + 2 * PR A l 1 0 * R 0 * 0 + 2 * PR A l 2 0 * R 0 * a) + PR A l 3 0 * 0 ^ 2 + 2 * PR A l 4 0 * 0 * a + PR A l 5 0 * a ^ 2 + 0 ≤ 1000 * (0 * R 1000 ^ 2 + 2 * 0 * R 1000 * a + 2 * 0 * R 1000 * a) + PR A l 3 nr * a ^ 2 + 2 * PR A l 4 nr * a * a + PR A l 5 nr * a ^ 2 + ∫ (x : ℝ) in 0..1000, L x
  have tl : 0 ≤ ∫ r in Set.Ioi 1000, L r := setIntegral_nonneg measurableSet_Ioi fun r (k : 1000 < r) => by
    --> r : ℝ;  k : 1000 < r  ⊢ 0 ≤ L r
    have z : tt r = 0 := tz0 (by linarith)
    have o := om0 h (r^2)
    --> o : 0 ≤ om A (r ^ 2)
    have x : ZZ A/1000 ≤ XX A r r := (hf.2.2.2.2.2.2.2.2.2.2.2.1 A h).trans (by
      --> ⊢ uz A + ∑ e ∈ range 10, min (uc A e * GG e 1000) 0 ≤ XX A r r
      simp [XX, rem, z]; refine sum_le_sum fun e m => ?_
      --> e : ℕ;  m : e ∈ range 10  ⊢ min (uc A e * GG e 1000) 0 ≤ uc A e * GG e r
      simpa only [mul_zero, min_comm] using minb (c := uc A e) (G0 e r).le (Gan m (by norm_num) k.le))
    have : 0 ≤ bet A l r r := by
      rw [bet, min_self]; refine add_nonneg ?_ (by positivity); grw [← x]; /-> ⊢ 0 ≤ r ^ 2 * (ZZ A / 1000) - ZZ A * r -/ nlinarith [mul_nonneg (Z0 A) (by nlinarith : 0 ≤ r^2-1000*r)]
    have g : gam A l r r = 0 := by simp [gam, ph, z]
    simp only [L, g, zero_mul, mul_zero, add_zero, mul_assoc, ← sq]; /-> ⊢ 0 ≤ om A (r ^ 2) / 2 * (r ^ 2 * deriv R r ^ 2) + bet A l r r * R r ^ 2 -/ positivity
  have e := intervalIntegral.integral_interval_add_Ioi (a := 0) (b := 1000) iL.integrableOn iL.integrableOn
  --> e : (∫ (x : ℝ) in 0..1000, L x) + ∫ (x : ℝ) in Set.Ioi 1000, L x ∂volume = ∫ (x : ℝ) in Set.Ioi 0, L x ∂volume
  have : ∫ r in Set.Ioi 0, L r = radialEnergy (fun r => om A (r^2)) (VA A) l R+2*a*∫ r in Set.Ioi 0, gam A l r r*R r := by
    rw [integral_add i1.integrableOn i2.integrableOn, integral_const_mul]; congr 1
    --> ⊢ ∫ (a : ℝ) in Set.Ioi 0, om A (a ^ 2) / 2 * a ^ 2 * deriv R a * deriv R a + bet A l a a * R a * R a = …
    refine icongr fun r => ?_; rw [VAe, bet, min_self]; /-> r : ℝ  ⊢ om A (r ^ 2) / 2 * r ^ 2 * deriv R r * deriv R r + (r ^ 2 * XX A r r - ZZ A * r + ↑l * om A (r ^ 2)) * R r * R r = (fun r => om A (r ^ 2)) r * ((r ^ 2 * deriv R r ^ 2 + ↑l * (↑l + 1) * R r ^ 2) / 2) + (r ^ 2 * XX A r r - ZZ A * r) * R r ^ 2 -/ interval_cases l <;> push_cast <;> ring
  linarith
def gm (A : ℕ) (r : ℝ) := ph A 2 r/2-ph A 1 r/r+ZZ A*(1/r*ph A 0 r)+ph A 0 r*(2*eta A*tt r^3+LB A r+2*rem A r)
lemma atom (h : A < 5) {v : Space → ℝ} (t : Test v) : 0 ≤ (∫ y, om A (‖y-cen A‖^2)*(gradSq v y/2)+VA A ‖y-cen A‖*v y^2)+(∫ y, Ph A y*v y)*(∫ y, gm A ‖y-cen A‖*v y)+mu A*(∫ y, Ph A y*v y)^2 := by
  have c : Continuous fun r : ℝ => om A (r^2) := by fun_prop
  have s := sum_radialEnergy_le (v := VA A) (cen A) 1 t (fun r _ => om0 h (r^2)) c.locallyIntegrable (by simp only [VAe]; exact (((continuous_pow 2).mul (XXc A)).sub (by fun_prop)).locallyIntegrable) c.measurable ((XXc A).measurable.sub (by fun_prop)) fun R t => by
    --> R : ℝ → ℝ;  t : Test R  ⊢ 0 ≤ radialEnergy (fun r => om A (r ^ 2)) (VA A) 1 R
    simpa using ricc (a := 0) h one_lt_two t (by simp [sig])
  --> s : ∑ l ∈ range 1, ∑ m ∈ Icc (-↑l) ↑l, radialEnergy (fun r => om A (r ^ 2)) (VA A) l (partialWave (cen A) l m v) ≤ ∫ (x : Space), om A (‖x - cen A‖ ^ 2) * (gradSq v x / 2) + VA A ‖x - cen A‖ * v x ^ 2
  simp only [sum_range_one, Nat.cast_zero, neg_zero, Icc_self, sum_singleton] at s
  --> s : radialEnergy (fun r => om A (r ^ 2)) (VA A) 0 (partialWave (cen A) 0 0 v) ≤ …
  have k := ricc h two_pos (test_partialWave t (cen A) 0 0) rfl
  --> k : (PR A 0 5 0 - (PR A 0 3 nr + 2 * PR A 0 4 nr + PR A 0 5 nr)) * (∫ (r : ℝ) in Set.Ioi 0, sig A 0 r r * partialWave (cen A) 0 0 v r) ^ 2 ≤ radialEnergy (fun r => om A (r ^ 2)) (VA A) 0 (partialWave (cen A) 0 0 v) + (2 * ∫ (r : ℝ) in Set.Ioi 0, sig A 0 r r * partialWave (cen A) 0 0 v r) * ∫ (r : ℝ) in Set.Ioi 0, gam A 0 r r * partialWave (cen A) 0 0 v r
  obtain ⟨q, q2, o⟩ : ∃ q : ℝ, q^2 = 4*π ∧ ∀ x, q*solidHarmonic 0 0 x = 1 := ⟨√(4*π), sq_sqrt (by positivity), fun x => by simp [solidHarmonic, legendreFactor]; /-> x : Space  ⊢ √4 * √π * ((√π)⁻¹ * (√4)⁻¹) = 1 -/ field_simp⟩
  have ov (f : ℝ → ℝ) (i : Integrable fun y => f ‖y-cen A‖*v y) : ∫ y, f ‖y-cen A‖*v y = q*∫ r in Set.Ioi 0, r^2*f r*partialWave (cen A) 0 0 v r := by
    have := integral_timesHarmonic_mul (R := fun r => f r*q) (l := 0) (m := 0) (f := v) (cen A)
    --> this : Integrable (fun x => timesHarmonic (fun r => f r * q) 0 0 (x - cen A) * v x) volume → ∫ (x : Space), timesHarmonic (fun r => f r * q) 0 0 (x - cen A) * v x = ∫ (r : ℝ) in Set.Ioi 0, r ^ 2 * (f r * q * partialWave (cen A) 0 0 v r)
    simp only [timesHarmonic, mul_assoc _ q, o, mul_one] at this
    --> this : Integrable (fun x => f ‖x - cen A‖ * v x) volume → ∫ (x : Space), f ‖x - cen A‖ * v x = ∫ (r : ℝ) in Set.Ioi 0, r ^ 2 * (f r * (q * partialWave (cen A) 0 0 v r))
    rw [this i, ← integral_const_mul]; /-> ⊢ ∫ (r : ℝ) in Set.Ioi 0, r ^ 2 * (f r * (q * partialWave (cen A) 0 0 v r)) = ∫ (a : ℝ) in Set.Ioi 0, q * (a ^ 2 * f a * partialWave (cen A) 0 0 v a) -/ exact icongr fun _ => by ring
  have e : ∫ r in Set.Ioi 0, gam A 0 r r*partialWave (cen A) 0 0 v r = 2*π*∫ r in Set.Ioi 0, r^2*gm A r*partialWave (cen A) 0 0 v r := by
    rw [← integral_const_mul]; refine setIntegral_congr_fun measurableSet_Ioi fun r (p : 0 < r) => ?_
    --> r : ℝ;  p : 0 < r
    --> ⊢ gam A 0 r r * partialWave (cen A) 0 0 v r = 2 * π * (r ^ 2 * gm A r * partialWave (cen A) 0 0 v r)
    simp only [gam, gm, if_true]; /-> ⊢ 2 * π * (r ^ 2 * ph A 2 r / 2 - r * ph A 1 r + ZZ A * r * ph A 0 r + r ^ 2 * (ph A 0 r * (2 * eta A * tt r ^ 3 + LB A r + 2 * rem A r))) * partialWave (cen A) 0 0 v r = 2 * π * (r ^ 2 * (ph A 2 r / 2 - ph A 1 r / r + ZZ A * (1 / r * ph A 0 r) + ph A 0 r * (2 * eta A * tt r ^ 3 + LB A r + 2 * rem A r)) * partialWave (cen A) 0 0 v r) -/ field_simp
  unfold Ph; rw [ov (ph A 0) (by fun_prop), ov (gm A) (by unfold gm; /-> ⊢ Integrable (fun y => (ph A 2 ‖y - cen A‖ / 2 - ph A 1 ‖y - cen A‖ / ‖y - cen A‖ + ZZ A * (1 / ‖y - cen A‖ * ph A 0 ‖y - cen A‖) + ph A 0 ‖y - cen A‖ * (2 * eta A * tt ‖y - cen A‖ ^ 3 + LB A ‖y - cen A‖ + 2 * rem A ‖y - cen A‖)) * v y) volume -/ fun_prop)]
  --> ⊢ 0 ≤ … + (q * ∫ (r : ℝ) in Set.Ioi 0, r ^ 2 * ph A 0 r * partialWave (cen A) 0 0 v r) * (q * ∫ (r : ℝ) in Set.Ioi 0, r ^ 2 * gm A r * partialWave (cen A) 0 0 v r) + mu A * (q * ∫ (r : ℝ) in Set.Ioi 0, r ^ 2 * ph A 0 r * partialWave (cen A) 0 0 v r) ^ 2
  simp only [e, sig, if_true] at k
  --> k : … * (∫ (r : ℝ) in Set.Ioi 0, r ^ 2 * ph A 0 r * partialWave (cen A) 0 0 v r) ^ 2 ≤ … + (2 * ∫ (r : ℝ) in Set.Ioi 0, r ^ 2 * ph A 0 r * partialWave (cen A) 0 0 v r) * (2 * π * ∫ (r : ℝ) in Set.Ioi 0, r ^ 2 * gm A r * partialWave (cen A) 0 0 v r)
  by_cases h3 : A < 3
  --> h3 : A < 3
  · generalize (∫ r in Set.Ioi 0, r^2*ph A 0 r*partialWave (cen A) 0 0 v r) = a at *
    --> a : ℝ;  k : … * a ^ 2 ≤ … + 2 * a * …  ⊢ 0 ≤ … + q * a * … + mu A * (q * a) ^ 2
    generalize (∫ r in Set.Ioi 0, r^2*gm A r*partialWave (cen A) 0 0 v r) = b at *
    --> b : ℝ;  e : ∫ (r : ℝ) in Set.Ioi 0, gam A 0 r r * partialWave (cen A) 0 0 v r = 2 * π * b
    --> k : … ≤ … + 2 * a * (2 * π * b)  ⊢ 0 ≤ … + q * a * (q * b) + mu A * (q * a) ^ 2
    linear_combination k+s+mul_nonneg (hf.2.2.2.2.2.2.2.2.2.2.1 A h3) (sq_nonneg a)-(a*b+mu A*a^2)*q2
  --> h3 : ¬A < 3
  · have z (r) : ph A 0 r = 0 := by simp [ph, PP, fc, pc, h3]
    simp [z] at k ⊢; /-> k : 0 ≤ radialEnergy (fun r => om A (r ^ 2)) (VA A) 0 (partialWave (cen A) 0 0 v)  ⊢ 0 ≤ ∫ (y : Space), om A (‖y - cen A‖ ^ 2) * (gradSq v y / 2) + VA A ‖y - cen A‖ * v y ^ 2 -/ exact k.trans s
end W
end
end

-- Module T1
section
noncomputable section
namespace W
open QM Finset Function Numerics Real
lemma fmb (n) {a c l h x : ℝ} (a0 : 0 ≤ a) (k : x ∈ Set.Icc l h) : |fv n a c x| ≤ fm n a c l h := by
  have := abs_le_max_abs_abs k.1 k.2
  --> this : |x| ≤ max |l| |h|
  have : max 0 (max (l-c) (c-h)) ≤ |x-c| := max_le (abs_nonneg _) (max_le (by linarith [k.1, le_abs_self (x-c)]) (by linarith [k.2, neg_le_abs (x-c)]))
  rw [fv, fm, abs_mul, abs_pow, abs_exp, ← sq_abs (x-c), neg_mul, neg_mul]; /-> ⊢ |x| ^ n * rexp (-(a * |x - c| ^ 2)) ≤ max |l| |h| ^ n * rexp (-(a * max 0 (max (l - c) (c - h)) ^ 2)) -/ gcongr
def fd (n : ℕ) (a c x : ℝ) := n*fv (n-1) a c x-2*a*(x-c)*fv n a c x
def fe (n : ℕ) (a c x : ℝ) := (n*(n-1):ℕ)*fv (n-1-1) a c x-4*a*n*(x-c)*fv (n-1) a c x+(4*a^2*(x-c)^2-2*a)*fv n a c x
lemma fdd (n a c x) : HasDerivAt (fv n a c) (fd n a c x) x := ((hasDerivAt_pow n x).mul ((((hasDerivAt_id' x).sub_const c).pow 2).const_mul (-a)).exp).congr_deriv (by simp [fd, fv]; /-> ⊢ ↑n * x ^ (n - 1) * rexp (-(a * (x - c) ^ 2)) + -(x ^ n * (rexp (-(a * (x - c) ^ 2)) * (a * (2 * (x - c))))) = ↑n * (x ^ (n - 1) * rexp (-(a * (x - c) ^ 2))) - 2 * a * (x - c) * (x ^ n * rexp (-(a * (x - c) ^ 2))) -/ ring)
lemma fed (n a c x) : HasDerivAt (fd n a c) (fe n a c x) x := (((fdd ..).const_mul _).sub ((((hasDerivAt_id' x).sub_const c).const_mul _).mul (fdd ..))).congr_deriv (by simp [fd, fe]; /-> ⊢ ↑n * (↑(n - 1) * fv (n - 1 - 1) a c x - 2 * a * (x - c) * fv (n - 1) a c x) - (2 * a * fv n a c x + 2 * a * (x - c) * (↑n * fv (n - 1) a c x - 2 * a * (x - c) * fv n a c x)) = ↑n * ↑(n - 1) * fv (n - 1 - 1) a c x - 4 * a * ↑n * (x - c) * fv (n - 1) a c x + (4 * a ^ 2 * (x - c) ^ 2 - 2 * a) * fv n a c x -/ ring)
lemma feb (n) {a c l h x : ℝ} (a0 : 0 ≤ a) (k : x ∈ Set.Icc l h) : |fe n a c x| ≤ f2 n a c l h := by
  have b := abs_le_max_abs_abs (sub_le_sub_right k.1 c) (sub_le_sub_right k.2 c)
  --> b : |x - c| ≤ max |l - c| |h - c|
  have : |4*a^2*(x-c)^2-2*a| ≤ max (2*a) (4*a^2*max |l-c| |h-c|^2-2*a) := abs_le'.2 ⟨le_max_of_le_right (by rw [← sq_abs (x-c)]; gcongr), le_max_of_le_left (by linarith [sq_nonneg (a*(x-c))])⟩
  unfold fe f2; refine (abs_add_le _ _).trans (add_le_add ((abs_sub _ _).trans (add_le_add ?_ ?_)) ?_) <;> rw [abs_mul] <;> refine mul_le_mul ?_ (fmb _ a0 k) (abs_nonneg _) (by positivity)
  --> ⊢ |↑(n * (n - 1))| ≤ ↑(n * (n - 1))
  · rw [Nat.abs_cast]
  --> ⊢ |4 * a * ↑n * (x - c)| ≤ 4 * a * ↑n * max |l - c| |h - c|
  · rw [abs_mul, abs_of_nonneg (by positivity)]; /-> ⊢ 4 * a * ↑n * |x - c| ≤ 4 * a * ↑n * max |l - c| |h - c| -/ gcongr
  --> ⊢ |4 * a ^ 2 * (x - c) ^ 2 - 2 * a| ≤ max (2 * a) (4 * a ^ 2 * max |l - c| |h - c| ^ 2 - 2 * a)
  · exact this
lemma ftail {n} {a c x : ℝ} (h : n ≤ 2 ∧ 0.002 ≤ a ∧ |c| ≤ 10) (k : 1000 ≤ |x|) : |fv n a c x| ≤ 0.000000005 := by
  have p : 0.001*|x|^2 ≤ a*(x-c)^2 := by
    have : 0.9*|x| ≤ |x-c| := by linarith [abs_sub_abs_le_abs_sub x c]
    grw [← h.2.1, ← sq_abs (x-c), ← this]; /-> ⊢ 1e-3 * |x| ^ 2 ≤ 2e-3 * (0.9 * |x|) ^ 2 -/ linarith [sq_nonneg |x|]
  rw [fv, abs_mul, abs_pow, abs_exp, neg_mul, exp_neg, mul_inv_le_iff₀ (exp_pos _)]
  --> ⊢ |x| ^ n ≤ 5e-9 * rexp (a * (x - c) ^ 2)
  grw [← p, ← pow_div_factorial_le_exp _ (by positivity) 7, pow_le_pow_right₀ (by linarith) h.1]
  --> ⊢ |x| ^ 2 ≤ 5e-9 * ((1e-3 * |x| ^ 2) ^ 7 / ↑(Nat.factorial 7))
  have := mul_le_mul_of_nonneg_left (pow_le_pow_left₀ (by norm_num) k 12) (sq_nonneg |x|)
  --> this : |x| ^ 2 * 1000 ^ 12 ≤ |x| ^ 2 * |x| ^ 12
  generalize |x| = y at *; norm_num [Nat.factorial]; /-> y : ℝ;  k : 1000 ≤ y;  p : 1e-3 * y ^ 2 ≤ a * (x - c) ^ 2;  this : y ^ 2 * 1000 ^ 12 ≤ y ^ 2 * y ^ 12  ⊢ y ^ 2 ≤ 1 / 200000000 * ((1 / 1000 * y ^ 2) ^ 7 / 5040) -/ linarith [sq_nonneg y]
variable [F : Fact N.Facts]
lemma node {ι} (k) (hk : k < 3) (s : Finset ι) (n : ι → ℕ) (a c w : ι → ℝ) (h : ∀ j ∈ s, n j ≤ 2 ∧ 0.002 ≤ a j ∧ |c j| ≤ 10) (x : ℝ) :
    ∃ i < ng k+1, qd k i+∑ j ∈ s, (w j*FF k i (n j) (a j) (c j) 0-|w j| *FF k i (n j) (a j) (c j) 1) ≤ g0*sw*x^2+∑ j ∈ s, w j*fv (n j) (a j) (c j) x ∧
      ∀ j ∈ s, |fv (n j) (a j) (c j) x| ≤ FF k i (n j) (a j) (c j) 2 ∧ 0 ≤ FF k i (n j) (a j) (c j) 1 := by
  have g := mul_nonneg hf.2.2.2.2.2.2.2.2.2.2.2.2.2.2.2.1.1 s0.le
  --> g : 0 ≤ g0 * sw
  have a0 (j) (m : j ∈ s) : 0 ≤ a j := by linarith [(h j m).2.1]
  have h0 (i) : 0 ≤ hh k i := by unfold hh; /-> ⊢ 0 ≤ (gr k (i + 1) - gr k i) ^ 2 / 8 -/ positivity
  have lo (i j) (m : j ∈ s) (u) (z : u ≠ 0) : 0.00000001 ≤ FF k i (n j) (a j) (c j) u := by
    have := a0 j m; rw [FF, if_neg z]; apply le_add_of_nonneg_right; unfold f2 fm hh; /-> this : 0 ≤ a j  ⊢ (long) -/ positivity
  have tl (i) (hi : i < ng k+1) (p : 1000 ≤ |gr k i|) (q : |gr k i| ≤ |x|) : (by exact qd k i+∑ j ∈ s, (w j*FF k i (n j) (a j) (c j) 0-|w j| *FF k i (n j) (a j) (c j) 1) ≤ g0*sw*x^2+∑ j ∈ s, w j*fv (n j) (a j) (c j) x ∧ ∀ j ∈ s, |fv (n j) (a j) (c j) x| ≤ FF k i (n j) (a j) (c j) 2 ∧ 0 ≤ FF k i (n j) (a j) (c j) 1) := by
    refine ⟨add_le_add (mul_le_mul_of_nonneg_left (by linarith [sq_le_sq.2 q, h0 i, le_max_left (hh k i) (hh k (i-1))]) g) (sum_le_sum fun j m => ?_), fun j m => ⟨by linarith [ftail (h j m) (p.trans q), lo i j m 2 (by simp)], by linarith [lo i j m 1 (by simp)]⟩⟩
    --> j : ι;  m : j ∈ s
    --> ⊢ w j * FF k i (n j) (a j) (c j) 0 - |w j| * FF k i (n j) (a j) (c j) 1 ≤ w j * fv (n j) (a j) (c j) x
    rw [sub_le_comm, ← mul_sub]; refine (le_abs_self _).trans ?_; rw [abs_mul]
    --> ⊢ |w j| * |FF k i (n j) (a j) (c j) 0 - fv (n j) (a j) (c j) x| ≤ |w j| * FF k i (n j) (a j) (c j) 1
    refine mul_le_mul_of_nonneg_left ((abs_sub _ _).trans ?_) (abs_nonneg _)
    --> ⊢ |FF k i (n j) (a j) (c j) 0| + |fv (n j) (a j) (c j) x| ≤ FF k i (n j) (a j) (c j) 1
    have : |FF k i (n j) (a j) (c j) 0| ≤ _ := ftail (h j m) p
    --> this : |FF k i (n j) (a j) (c j) 0| ≤ 5e-9
    linarith [ftail (h j m) (p.trans q), lo i j m 1 (by simp)]
  obtain ⟨n0, l, u⟩ := hf.2.2.2.2.2.2.2.2.2.2.2.2.2.2.2.2.1 k hk
  --> n0 : 0 < ng k;  l : gr k 0 ≤ -1000;  u : 1000 ≤ gr k (ng k)
  rcases le_total x (gr k 0) with p | p
  --> p : x ≤ gr k 0
  · exact ⟨0, by omega, tl 0 (by omega) (by linarith [neg_le_abs (gr k 0)]) (abs_le_abs_of_nonpos (by linarith) p)⟩
  --> p : gr k 0 ≤ x
  rcases le_total (gr k (ng k)) x with q | q
  --> q : gr k (ng k) ≤ x
  · exact ⟨ng k, by omega, tl _ (by omega) (u.trans (le_abs_self _)) (abs_le_abs_of_nonneg (by linarith) q)⟩
  --> q : x ≤ gr k (ng k)
  obtain ⟨i, hi, m⟩ := exists_mesh_cell (gr k) n0 ⟨p, q⟩
  --> i : ℕ;  hi : i < ng k;  m : x ∈ Set.Icc (gr k i) (gr k (i + 1))
  let f (x) := g0*sw*x^2+∑ j ∈ s, w j*fv (n j) (a j) (c j) x
  have := min_ends_sub_le (f := f) (f' := fun x => g0*sw*2*x+∑ j ∈ s, w j*fd (n j) (a j) (c j) x) (f'' := fun x => g0*sw*2+∑ j ∈ s, w j*fe (n j) (a j) (c j) x) (M := g0*sw*2+∑ j ∈ s, |w j| *f2 (n j) (a j) (c j) (gr k i) (gr k (i+1)))
    (fun x m => ⟨(((hasDerivAt_pow 2 x).const_mul _).congr_deriv (by simp; ring)).add (.fun_sum fun j _ => (fdd ..).const_mul _), (hasDerivAt_const_mul _).add (.fun_sum fun j _ => (fed ..).const_mul _), add_le_add le_rfl (sum_le_sum fun j z => (le_abs_self _).trans (by rw [abs_mul]; /-> tl : ∀ i < ng k + 1, 1000 ≤ |gr k i| → |gr k i| ≤ |x✝| → … ≤ g0 * sw * x✝ ^ 2 + ∑ j ∈ s, w j * fv (n j) (a j) (c j) x✝ ∧ ∀ j ∈ s, |fv (n j) (a j) (c j) x✝| ≤ FF k i (n j) (a j) (c j) 2 ∧ 0 ≤ FF k i (n j) (a j) (c j) 1;  p : gr k 0 ≤ x✝;  q : x✝ ≤ gr k (ng k);  m✝ : x✝ ∈ Set.Icc (gr k i) (gr k (i + 1));  j : ι;  z : j ∈ s  ⊢ |w j| * |fe (n j) (a j) (c j) x| ≤ |w j| * f2 (n j) (a j) (c j) (gr k i) (gr k (i + 1)) -/ exact mul_le_mul_of_nonneg_left (feb _ (a0 j z) m) (abs_nonneg _)))⟩)
    (add_nonneg (by positivity) (sum_nonneg fun j z => mul_nonneg (abs_nonneg _) ((abs_nonneg _).trans (feb _ (a0 j z) m)))) m
  --> this : min (f (gr k i)) (f (gr k (i + 1))) - (g0 * sw * 2 + ∑ j ∈ s, |w j| * f2 (n j) (a j) (c j) (gr k i) (gr k (i + 1))) * (gr k (i + 1) - gr k i) ^ 2 / 8 ≤ f x
  obtain ⟨t, ht, e⟩ : ∃ t, (t = i ∨ t = i+1) ∧ min (f (gr k i)) (f (gr k (i+1))) = f (gr k t) := (min_choice _ _).elim (⟨_, .inl rfl, ·⟩) (⟨_, .inr rfl, ·⟩)
  rw [e, mul_div_assoc, ← hh, add_mul, sum_mul] at this
  --> this : f (gr k t) - (g0 * sw * 2 * hh k i + ∑ i_1 ∈ s, |w i_1| * f2 (n i_1) (a i_1) (c i_1) (gr k i) (gr k (i + 1)) * hh k i) ≤ f x
  refine ⟨t, by omega, le_trans ?_ this, fun j z => ⟨(fmb _ (a0 j z) m).trans ?_, by linarith [lo t j z 1 (by simp)]⟩⟩
  --> ⊢ qd k t + ∑ j ∈ s, (w j * FF k t (n j) (a j) (c j) 0 - |w j| * FF k t (n j) (a j) (c j) 1) ≤ f (gr k t) - (g0 * sw * 2 * hh k i + ∑ i_1 ∈ s, |w i_1| * f2 (n i_1) (a i_1) (c i_1) (gr k i) (gr k (i + 1)) * hh k i)
  · simp only [f]; rw [add_sub_add_comm, ← sum_sub_distrib]; refine add_le_add ?_ (sum_le_sum fun j _ => sub_le_sub le_rfl ?_)
    --> ⊢ qd k t ≤ g0 * sw * gr k t ^ 2 - g0 * sw * 2 * hh k i
    · have : hh k i ≤ max (hh k t) (hh k (t-1)) := by rcases ht with rfl | rfl <;> simp
      unfold qd; /-> ⊢ g0 * sw * (gr k t ^ 2 - 2 * max (hh k t) (hh k (t - 1))) ≤ g0 * sw * gr k t ^ 2 - g0 * sw * 2 * hh k i -/ linarith [mul_le_mul_of_nonneg_left this g]
    --> j : ι;  x✝ : j ∈ s
    --> ⊢ |w j| * f2 (n j) (a j) (c j) (gr k i) (gr k (i + 1)) * hh k i ≤ |w j| * FF k t (n j) (a j) (c j) 1
    · rw [mul_assoc]; refine mul_le_mul_of_nonneg_left (le_add_of_nonneg_of_le (by norm_num) ?_) (abs_nonneg _)
      --> ⊢ … * hh k i ≤ if 1 = 1 then max (f2 (n j) (a j) (c j) (gr k t) (gr k (t + 1)) * hh k t) (f2 (n j) (a j) (c j) (gr k (t - 1)) (gr k t) * hh k (t - 1)) else max (fm (n j) (a j) (c j) (gr k t) (gr k (t + 1))) (fm (n j) (a j) (c j) (gr k (t - 1)) (gr k t))
      rcases ht with rfl | rfl <;> simp
  --> j : ι;  z : j ∈ s  ⊢ fm (n j) (a j) (c j) (gr k i) (gr k (i + 1)) ≤ FF k t (n j) (a j) (c j) 2
  · refine le_add_of_nonneg_of_le (by norm_num) ?_; /-> ⊢ … ≤ if 2 = 1 then max (f2 (n j) (a j) (c j) (gr k t) (gr k (t + 1)) * hh k t) (f2 (n j) (a j) (c j) (gr k (t - 1)) (gr k t) * hh k (t - 1)) else max (fm (n j) (a j) (c j) (gr k t) (gr k (t + 1))) (fm (n j) (a j) (c j) (gr k (t - 1)) (gr k t)) -/ rcases ht with rfl | rfl <;> simp
lemma grid (x y z : ℝ) : 0 ≤ g0*(1+sw*(x^2+y^2+z^2))-nu+∑ e ∈ range 10, ∑ u ∈ range 3, ∑ k ∈ range 3, ∑ p ∈ range 19, ∑ t ∈ range 5, cf e u k p t*fv (ny t) (ea e) (PX p 1) y*fv k (ea e) (pz u) z*fv (nx t) (ea e) (PX p 0) x := by
  let s := range 10 ×ˢ range 3 ×ˢ range 3
  let S := s ×ˢ range 19 ×ˢ range 5
  have hs (m) (h : m ∈ s) : m.2.2 ≤ 2 ∧ 0.002 ≤ ea m.1 ∧ |pz m.2.1| ≤ 10 := by
    simp only [s, mem_product, mem_range] at h; /-> h : m.1 < 10 ∧ m.2.1 < 3 ∧ m.2.2 < 3 -/ exact ⟨by omega, (hf.2.1 _ h.1).1, hf.2.2.2.2.2.2.2.2.2.2.2.2.2.2.2.1.2.2 _ h.2.1⟩
  have hS (k) (hk : k < 2) (m) (h : m ∈ S) : 0.002 ≤ ea m.1.1 ∧ |PX m.2.1 k| ≤ 10 := by
    simp only [S, mem_product, mem_range] at h; /-> h : m.1 ∈ s ∧ m.2.1 < 19 ∧ m.2.2 < 5 -/ exact ⟨(hs _ h.1).2.1, hf.2.2.2.2.2.2.2.2.2.2.2.2.2.2.2.1.2.1 _ h.2.1 k hk⟩
  let C (m : (ℕ × ℕ × ℕ) × ℕ × ℕ) := cf m.1.1 m.1.2.1 m.1.2.2 m.2.1 m.2.2
  let Z (m : ℕ × ℕ × ℕ) := fv m.2.2 (ea m.1) (pz m.2.1) z
  obtain ⟨i, hi, a, a'⟩ := node 0 (by omega) S (nx ·.2.2) (ea ·.1.1) (PX ·.2.1 0) (fun m => C m*fv (ny m.2.2) (ea m.1.1) (PX m.2.1 1) y*Z m.1) (fun m h => ⟨by unfold nx; split_ifs <;> omega, hS 0 (by omega) m h⟩) x
  --> i : ℕ;  hi : i < ng 0 + 1
  --> a : qd 0 i + ∑ j ∈ S, (C j * fv (ny j.2.2) (ea j.1.1) (PX j.2.1 1) y * Z j.1 * FF 0 i (nx j.2.2) (ea j.1.1) (PX j.2.1 0) 0 - |C j * fv (ny j.2.2) (ea j.1.1) (PX j.2.1 1) y * Z j.1| * FF 0 i (nx j.2.2) (ea j.1.1) (PX j.2.1 0) 1) ≤ g0 * sw * x ^ 2 + ∑ j ∈ S, C j * fv (ny j.2.2) (ea j.1.1) (PX j.2.1 1) y * Z j.1 * fv (nx j.2.2) (ea j.1.1) (PX j.2.1 0) x
  --> a' : ∀ j ∈ S, |fv (nx j.2.2) (ea j.1.1) (PX j.2.1 0) x| ≤ FF 0 i (nx j.2.2) (ea j.1.1) (PX j.2.1 0) 2 ∧ 0 ≤ FF 0 i (nx j.2.2) (ea j.1.1) (PX j.2.1 0) 1
  let X (m : (ℕ × ℕ × ℕ) × ℕ × ℕ) := TX i m.1.1 m.2.1 (nx m.2.2)
  obtain ⟨j, hj, b, b'⟩ := node 1 (by omega) S (ny ·.2.2) (ea ·.1.1) (PX ·.2.1 1) (fun m => C m*X m 0*Z m.1) (fun m h => ⟨by unfold ny; split_ifs <;> omega, hS 1 (by omega) m h⟩) y
  --> j : ℕ;  hj : j < ng 1 + 1
  --> b : qd 1 j + ∑ j_1 ∈ S, (C j_1 * X j_1 0 * Z j_1.1 * FF 1 j (ny j_1.2.2) (ea j_1.1.1) (PX j_1.2.1 1) 0 - |C j_1 * X j_1 0 * Z j_1.1| * FF 1 j (ny j_1.2.2) (ea j_1.1.1) (PX j_1.2.1 1) 1) ≤ g0 * sw * y ^ 2 + ∑ j ∈ S, C j * X j 0 * Z j.1 * fv (ny j.2.2) (ea j.1.1) (PX j.2.1 1) y
  --> b' : ∀ j_1 ∈ S, |fv (ny j_1.2.2) (ea j_1.1.1) (PX j_1.2.1 1) y| ≤ FF 1 j (ny j_1.2.2) (ea j_1.1.1) (PX j_1.2.1 1) 2 ∧ 0 ≤ FF 1 j (ny j_1.2.2) (ea j_1.1.1) (PX j_1.2.1 1) 1
  let Y (m : (ℕ × ℕ × ℕ) × ℕ × ℕ) := TY j m.1.1 m.2.1 (ny m.2.2)
  obtain ⟨l, hl, c, c'⟩ := node 2 (by omega) s (·.2.2) (ea ·.1) (pz ·.2.1) (fun m => ∑ q ∈ range 19 ×ˢ range 5, C (m,q)*(X (m,q) 0*Y (m,q) 0)) hs z
  --> l : ℕ;  hl : l < ng 2 + 1
  --> c : qd 2 l + ∑ j ∈ s, ((∑ q ∈ range 19 ×ˢ range 5, C (j, q) * (X (j, q) 0 * Y (j, q) 0)) * FF 2 l j.2.2 (ea j.1) (pz j.2.1) 0 - |∑ q ∈ range 19 ×ˢ range 5, C (j, q) * (X (j, q) 0 * Y (j, q) 0)| * FF 2 l j.2.2 (ea j.1) (pz j.2.1) 1) ≤ g0 * sw * z ^ 2 + ∑ j ∈ s, (∑ q ∈ range 19 ×ˢ range 5, C (j, q) * (X (j, q) 0 * Y (j, q) 0)) * fv j.2.2 (ea j.1) (pz j.2.1) z
  --> c' : ∀ j ∈ s, |fv j.2.2 (ea j.1) (pz j.2.1) z| ≤ FF 2 l j.2.2 (ea j.1) (pz j.2.1) 2 ∧ 0 ≤ FF 2 l j.2.2 (ea j.1) (pz j.2.1) 1
  have k := hf.2.2.2.2.2.2.2.2.2.2.2.2.2.2.2.2.2.1 i hi j hj
  --> k : 0 < col i j
  simp only [col, Nat.cast_pos] at k
  have k := (ite_ne_right_iff.1 k.ne').1 l hl
  have ab := add_le_add a b
  have d : qd 0 i+qd 1 j+∑ m ∈ S, (C m*(X m 0*Y m 0)*Z m.1-|C m| *(X m 1*Y m 2+|X m 0| *Y m 1)*TZ l m.1.1 m.1.2.1 m.1.2.2 2) ≤ g0*sw*(x^2+y^2)+∑ m ∈ S, C m*fv (ny m.2.2) (ea m.1.1) (PX m.2.1 1) y*Z m.1*fv (nx m.2.2) (ea m.1.1) (PX m.2.1 0) x := by
    have ar {p q u v A B D E G H : ℝ} (a : p+A ≤ u+B) (b : q+D ≤ v+E) (c : G+E ≤ A+D) (e : H = u+v) : p+q+G ≤ H+B := by linarith
    refine ar a b ?_ (by ring)
    rw [← sum_add_distrib, ← sum_add_distrib]; refine sum_le_sum fun m h => ?_
    --> m : (ℕ × ℕ × ℕ) × ℕ × ℕ;  h : m ∈ S
    --> ⊢ C m * (X m 0 * Y m 0) * Z m.1 - … + C m * X m 0 * Z m.1 * … ≤ C m * fv (ny m.2.2) (ea m.1.1) (PX m.2.1 1) y * Z m.1 * FF 0 i (nx m.2.2) (ea m.1.1) (PX m.2.1 0) 0 - |C m * fv (ny m.2.2) (ea m.1.1) (PX m.2.1 1) y * Z m.1| * FF 0 i (nx m.2.2) (ea m.1.1) (PX m.2.1 0) 1 + (C m * X m 0 * Z m.1 * FF 1 j (ny m.2.2) (ea m.1.1) (PX m.2.1 1) 0 - |C m * X m 0 * Z m.1| * FF 1 j (ny m.2.2) (ea m.1.1) (PX m.2.1 1) 1)
    have p := (a' m h).2; obtain ⟨q, r⟩ := b' m h; have u := (c' _ (mem_product.1 h).1).1
    --> p : 0 ≤ FF 0 i (nx m.2.2) (ea m.1.1) (PX m.2.1 0) 1
    --> q : |fv (ny m.2.2) (ea m.1.1) (PX m.2.1 1) y| ≤ FF 1 j (ny m.2.2) (ea m.1.1) (PX m.2.1 1) 2
    --> r : 0 ≤ FF 1 j (ny m.2.2) (ea m.1.1) (PX m.2.1 1) 1
    --> u : |fv m.1.2.2 (ea m.1.1) (pz m.1.2.1) z| ≤ FF 2 l m.1.2.2 (ea m.1.1) (pz m.1.2.1) 2
    have := (abs_nonneg _).trans q
    --> this : 0 ≤ FF 1 j (ny m.2.2) (ea m.1.1) (PX m.2.1 1) 2
    simp only [X, Y, Z, TX, TY, TZ, abs_mul]; grw [← u, ← q]; linarith
  simp only [S, s, sum_product, C, X, Y, Z, TZ, qz, sum_sub_distrib, sum_mul] at c d k
  linarith
def ww (y : Space) := 1+sw*‖y‖^2
def pt (p : ℕ × ℕ) : Space := !₂[PX p.2 0, PX p.2 1, pz p.1]
def ft (c : ℕ) (y : Space) := if c = 0 then 1 else if c = 1 then y 0 else if c = 2 then y 1 else y 2
def Pot (m : ℕ) (y : Space) := ∑ e ∈ range 10, ∑ c ∈ range 4, lw e c*∑ p ∈ range 3 ×ˢ range 19, ft c y*GG e ‖y-pt p‖*QQ m e c p.1 p.2
@[fun_prop] lemma Pots (m) : Slow (Pot m) := .sum _ fun e h => by
  --> ⊢ Slow fun x => ∑ c ∈ range 4, lw e c * ∑ p ∈ range 3 ×ˢ range 19, ft c x * GG e ‖x - pt p‖ * QQ m e c p.1 p.2
  have := Gsl h; generalize GG e = G at this; unfold ft; /-> G : ℝ → ℝ;  this : Slow G  ⊢ Slow fun x => ∑ c ∈ range 4, lw e c * ∑ p ∈ range 3 ×ˢ range 19, (if c = 0 then 1 else if c = 1 then x.ofLp 0 else if c = 2 then x.ofLp 1 else x.ofLp 2) * G ‖x - pt p‖ * QQ m e c p.1 p.2 -/ fun_prop
lemma pt0 (A) : pt (0,A) = cen A := by simp [pt, cen, hf.1.2.2.2.2.2]
def UU (A : ℕ) (r : ℝ) := uz A+∑ e ∈ range 10, uc A e*GG e r
lemma point (y) : nu ≤ ww y*(gap-sw/8-KK 0-∑ A ∈ range 5, UU A ‖y-cen A‖)+Pot 3 y := by
  have g := grid (y 0) (y 1) (y 2)
  --> g : 0 ≤ g0 * (1 + sw * (y.ofLp 0 ^ 2 + y.ofLp 1 ^ 2 + y.ofLp 2 ^ 2)) - nu + ∑ e ∈ range 10, ∑ u ∈ range 3, ∑ k ∈ range 3, ∑ p ∈ range 19, ∑ t ∈ range 5, cf e u k p t * fv (ny t) (ea e) (PX p 1) (y.ofLp 1) * fv k (ea e) (pz u) (y.ofLp 2) * fv (nx t) (ea e) (PX p 0) (y.ofLp 0)
  rw [sum_congr rfl (g := fun e => (∑ c ∈ range 4, lw e c*∑ p ∈ range 3 ×ˢ range 19, ft c y*GG e ‖y-pt p‖*QQ 3 e c p.1 p.2)-ww y*∑ A ∈ range 5, uc A e*GG e ‖y-cen A‖), sum_sub_distrib, ← Pot, ← mul_sum, sum_comm, ← nsq, ← ww, g0] at g
  --> g : 0 ≤ (gap - sw / 8 - KK 0 - ∑ A ∈ range 5, uz A) * ww y - nu + (Pot 3 y - ww y * ∑ y_1 ∈ range 5, ∑ x ∈ range 10, uc y_1 x * GG x ‖y - cen y_1‖)
  · simp only [UU, sum_add_distrib]; /-> ⊢ nu ≤ ww y * (gap - sw / 8 - KK 0 - (∑ x ∈ range 5, uz x + ∑ x ∈ range 5, ∑ e ∈ range 10, uc x e * GG e ‖y - cen x‖)) + Pot 3 y -/ linarith
  --> ⊢ ∀ x ∈ range 10, ∑ u ∈ range 3, ∑ k ∈ range 3, ∑ p ∈ range 19, ∑ t ∈ range 5, cf x u k p t * fv (ny t) (ea x) (PX p 1) (y.ofLp 1) * fv k (ea x) (pz u) (y.ofLp 2) * fv (nx t) (ea x) (PX p 0) (y.ofLp 0) = ∑ c ∈ range 4, lw x c * ∑ p ∈ range 3 ×ˢ range 19, ft c y * GG x ‖y - pt p‖ * QQ 3 x c p.1 p.2 - ww y * ∑ A ∈ range 5, uc A x * GG x ‖y - cen A‖
  intro e _
  --> e : ℕ;  a✝ : e ∈ range 10
  --> ⊢ ∑ u ∈ range 3, ∑ k ∈ range 3, ∑ p ∈ range 19, ∑ t ∈ range 5, cf e u k p t * fv (ny t) (ea e) (PX p 1) (y.ofLp 1) * fv k (ea e) (pz u) (y.ofLp 2) * fv (nx t) (ea e) (PX p 0) (y.ofLp 0) = ∑ c ∈ range 4, lw e c * ∑ p ∈ range 3 ×ˢ range 19, ft c y * GG e ‖y - pt p‖ * QQ 3 e c p.1 p.2 - ww y * ∑ A ∈ range 5, uc A e * GG e ‖y - cen A‖
  have : ∑ A ∈ range 5, uc A e*GG e ‖y-cen A‖ = ∑ p ∈ range 3 ×ˢ range 19, uu e p.1 p.2*GG e ‖y-pt p‖ := by
    rw [sum_product]; /-> ⊢ … = ∑ x ∈ range 3, ∑ y_1 ∈ range 19, uu e (x, y_1).1 (x, y_1).2 * GG e ‖y - pt (x, y_1)‖ -/ simp [sum_range_succ, uu, pt0]
  simp only [this, mul_sum]; rw [sum_comm (s := range 4), ← sum_sub_distrib, sum_product]
  --> ⊢ ∑ x ∈ range 3, ∑ x_1 ∈ range 3, ∑ x_2 ∈ range 19, ∑ x_3 ∈ range 5, cf e x x_1 x_2 x_3 * fv (ny x_3) (ea e) (PX x_2 1) (y.ofLp 1) * fv x_1 (ea e) (pz x) (y.ofLp 2) * fv (nx x_3) (ea e) (PX x_2 0) (y.ofLp 0) = ∑ x ∈ range 3, ∑ y_1 ∈ range 19, (∑ x_1 ∈ range 4, lw e x_1 * (ft x_1 y * GG e ‖y - pt (x, y_1)‖ * QQ 3 e x_1 (x, y_1).1 (x, y_1).2) - ww y * (uu e (x, y_1).1 (x, y_1).2 * GG e ‖y - pt (x, y_1)‖))
  refine sum_congr rfl fun u _ => ?_; rw [sum_comm]; refine sum_congr rfl fun p _ => ?_
  --> u : ℕ;  x✝¹ : u ∈ range 3;  p : ℕ;  x✝ : p ∈ range 19
  --> ⊢ ∑ x ∈ range 3, ∑ x_1 ∈ range 5, cf e u x p x_1 * fv (ny x_1) (ea e) (PX p 1) (y.ofLp 1) * fv x (ea e) (pz u) (y.ofLp 2) * fv (nx x_1) (ea e) (PX p 0) (y.ofLp 0) = ∑ x ∈ range 4, lw e x * (ft x y * GG e ‖y - pt (u, p)‖ * QQ 3 e x (u, p).1 (u, p).2) - ww y * (uu e (u, p).1 (u, p).2 * GG e ‖y - pt (u, p)‖)
  simp only [GG, ww, nsq, mul_add, exp_add]
  --> ⊢ … = ∑ x ∈ range 4, lw e x * (ft x y * (rexp (-ea e * (y - pt (u, p)).ofLp 0 ^ 2) * rexp (-ea e * (y - pt (u, p)).ofLp 1 ^ 2) * rexp (-ea e * (y - pt (u, p)).ofLp 2 ^ 2)) * QQ 3 e x u p) - (1 + (sw * y.ofLp 0 ^ 2 + sw * y.ofLp 1 ^ 2 + sw * y.ofLp 2 ^ 2)) * (uu e u p * (rexp (-ea e * (y - pt (u, p)).ofLp 0 ^ 2) * rexp (-ea e * (y - pt (u, p)).ofLp 1 ^ 2) * rexp (-ea e * (y - pt (u, p)).ofLp 2 ^ 2)))
  simp [sum_range_succ, cf, fv, nx, ny, ft, QQ, pt]; ring
lemma omsum (y) : ∑ A ∈ range 5, om A (‖y-cen A‖^2) ≤ 1 := by
  have c (k) (x : ℝ) : ∃ i < 1920, ∀ A < 5, dl k i A ≤ (x-PX A k)^2 := by
    obtain ⟨i, h, p, q⟩ := exists_mesh_cell (m := 1920) (x := max (-3.1) (min x 4.56)) (fun i => i/250-3.1) (by omega) (by constructor <;> norm_num)
    --> i : ℕ;  h : i < 1920;  p : ↑i / 250 - 3.1 ≤ max (-3.1) (min x 4.56)
    --> q : max (-3.1) (min x 4.56) ≤ ↑(i + 1) / 250 - 3.1
    refine ⟨i, h, fun A a => ?_⟩
    --> A : ℕ;  a : A < 5
    have : -3.1 ≤ PX A k ∧ PX A k ≤ 4.56 := by by_cases z : k = 0 <;> interval_cases A <;> norm_num [PX, z]
    rw [dl, ← sq_abs (x-_)]; refine pow_le_pow_left₀ (le_max_left _ _) ?_ 2
    --> ⊢ max 0 (max (↑i / 250 - 3.1 - PX A k) (PX A k - ((↑i + 1) / 250 - 3.1))) ≤ |x - PX A k|
    simp only [Nat.cast_add, Nat.cast_one] at p q; generalize (i:ℝ) = t at *; /-> t : ℝ;  p : t / 250 - 3.1 ≤ max (-3.1) (min x 4.56);  q : max (-3.1) (min x 4.56) ≤ (t + 1) / 250 - 3.1  ⊢ max 0 (max (t / 250 - 3.1 - PX A k) (PX A k - ((t + 1) / 250 - 3.1))) ≤ |x - PX A k| -/ grind
  obtain ⟨i, hi, a⟩ := c 0 (y 0); obtain ⟨j, hj, b⟩ := c 1 (y 1)
  --> i : ℕ;  hi : i < 1920;  a : ∀ A < 5, dl 0 i A ≤ (y.ofLp 0 - PX A 0) ^ 2;  j : ℕ;  hj : j < 1920
  --> b : ∀ A < 5, dl 1 j A ≤ (y.ofLp 1 - PX A 1) ^ 2
  refine le_trans (sum_le_sum fun A h => ?_) (hf.2.2.2.2.2.2.2.2.2.2.2.2.1 i hi j hj)
  --> A : ℕ;  h : A ∈ range 5  ⊢ om A (‖y - cen A‖ ^ 2) ≤ om A (dl 0 i A + dl 1 j A)
  rw [mem_range] at h; apply oman h; simp [nsq, cen]; /-> h : A < 5  ⊢ dl 0 i A + dl 1 j A ≤ (y.ofLp 0 - PX A 0) ^ 2 + (y.ofLp 1 - PX A 1) ^ 2 + y.ofLp 2 ^ 2 -/ linarith [a A h, b A h, sq_nonneg (y 2)]
lemma ons (x : Config 18) (t : ℕ → ℝ) : 2*∑ m ∈ range 4, t m*∑ i, Pot m (x i) ≤ 2*∑ i, ∑ j, ww (x i)*KK ‖x i-x j‖+∑ m ∈ range 4, ∑ n ∈ range 4, t m*t n*CM m n := by
  let P := range 3 ×ˢ range 19
  have k (e) (h : e ∈ range 10) (c) : 2*∑ m ∈ range 4, t m*∑ i, lw e c*∑ p ∈ P, ft c (x i)*GG e ‖x i-pt p‖*QQ m e c p.1 p.2 ≤ (∑ i, ∑ j, lw e c*(ft c (x i)*GG e ‖x i-x j‖*ft c (x j)))+∑ m ∈ range 4, ∑ n ∈ range 4, t m*t n*(lw e c*∑ p ∈ P, ∑ q ∈ P, QQ m e c p.1 p.2*GG e ‖pt p-pt q‖*QQ n e c q.1 q.2) := by
    have l : 0 ≤ lw e c := by have := s0; have := kc0 h; have := lc0 h; unfold lw; /-> this✝¹ : 0 < sw;  this✝ : 0 ≤ kc e;  this : 0 ≤ lc e  ⊢ 0 ≤ if c = 0 then lc e else 2 * sw * kc e -/ positivity
    have K : PosKernel fun x y : Space => GG e ‖x-y‖ := posKernel_gaussian (ea0 h).le
    have := mul_nonneg l (K.sum_nonneg ((univ : Finset (Fin 18)).disjSum (range 4 ×ˢ P)) (Sum.elim (fun i => ft c (x i)) fun p => -(t p.1*QQ p.1 e c p.2.1 p.2.2)) (Sum.elim x fun p => pt p.2))
    --> this : 0 ≤ lw e c * ∑ i ∈ univ.disjSum (range 4 ×ˢ P), ∑ j ∈ univ.disjSum (range 4 ×ˢ P), Sum.elim (fun i => ft c (x i)) (fun p => -(t p.1 * QQ p.1 e c p.2.1 p.2.2)) i * GG e ‖Sum.elim x (fun p => pt p.2) i - Sum.elim x (fun p => pt p.2) j‖ * Sum.elim (fun i => ft c (x i)) (fun p => -(t p.1 * QQ p.1 e c p.2.1 p.2.2)) j
    clear_value P
    simp only [sum_disjSum, Sum.elim_inl, Sum.elim_inr, sum_add_distrib, sum_product, mul_add, mul_sum, neg_mul, mul_neg, sum_neg_distrib, neg_neg, norm_sub_rev (pt _) (x _), sum_comm (s := P) (t := (univ : Finset (Fin 18))), sum_comm (s := P) (t := range 4), sum_comm (s := (univ : Finset (Fin 18))) (t := range 4)] at this
    rw [two_mul]; simp only [mul_sum]
    simp only [mul_assoc, mul_comm, mul_left_comm] at this ⊢; linarith
  have S := sum_le_sum fun e h => sum_le_sum fun c (_ : c ∈ range 4) => k e h c
  --> S : ∑ i ∈ range 10, ∑ i_1 ∈ range 4, 2 * ∑ m ∈ range 4, t m * ∑ i_2, lw i i_1 * ∑ p ∈ P, ft i_1 (x i_2) * GG i ‖x i_2 - pt p‖ * QQ m i i_1 p.1 p.2 ≤ ∑ i ∈ range 10, ∑ i_1 ∈ range 4, (∑ i_2, ∑ j, lw i i_1 * (ft i_1 (x i_2) * GG i ‖x i_2 - x j‖ * ft i_1 (x j)) + ∑ m ∈ range 4, ∑ n ∈ range 4, t m * t n * (lw i i_1 * ∑ p ∈ P, ∑ q ∈ P, QQ m i i_1 p.1 p.2 * GG i ‖pt p - pt q‖ * QQ n i i_1 q.1 q.2))
  simp only [← sum_product' (range 10) (range 4)] at S
  rw [sum_add_distrib, ← mul_sum] at S
  refine le_trans (le_of_eq ?_) (S.trans (add_le_add ?_ (le_of_eq ?_)))
  --> ⊢ … = 2 * ∑ i ∈ range 10 ×ˢ range 4, ∑ x_1 ∈ range 4, t x_1 * ∑ x_2, lw i.1 i.2 * ∑ x_3 ∈ P, ft i.2 (x x_2) * GG i.1 ‖x x_2 - pt x_3‖ * QQ x_1 i.1 i.2 x_3.1 x_3.2
  · rw [sum_comm]; congr 1; refine sum_congr rfl fun m _ => ?_
    --> m : ℕ;  x✝ : m ∈ range 4
    --> ⊢ t m * ∑ i, Pot m (x i) = ∑ x_1 ∈ range 10 ×ˢ range 4, t m * ∑ x_2, lw x_1.1 x_1.2 * ∑ x_3 ∈ P, ft x_1.2 (x x_2) * GG x_1.1 ‖x x_2 - pt x_3‖ * QQ m x_1.1 x_1.2 x_3.1 x_3.2
    rw [← mul_sum, sum_comm]; /-> ⊢ t m * ∑ i, Pot m (x i) = t m * ∑ y, ∑ x_1 ∈ range 10 ×ˢ range 4, lw x_1.1 x_1.2 * ∑ x_2 ∈ P, ft x_1.2 (x y) * GG x_1.1 ‖x y - pt x_2‖ * QQ m x_1.1 x_1.2 x_2.1 x_2.2 -/ simp only [sum_product (range 10), Pot, P]
  --> ⊢ ∑ x_1 ∈ range 10 ×ˢ range 4, ∑ x_2, ∑ x_3, lw x_1.1 x_1.2 * (ft x_1.2 (x x_2) * GG x_1.1 ‖x x_2 - x x_3‖ * ft x_1.2 (x x_3)) ≤ …
  · rw [two_mul]; conv_rhs => arg 2; rw [sum_comm]
    --> ⊢ … ≤ ∑ i, ∑ j, ww (x i) * KK ‖x i - x j‖ + ∑ y, ∑ x_1, ww (x x_1) * KK ‖x x_1 - x y‖
    rw [sum_comm, ← sum_add_distrib]; refine sum_le_sum fun i _ => ?_
    --> i : Fin 18;  x✝ : i ∈ univ
    --> ⊢ ∑ x_1 ∈ range 10 ×ˢ range 4, ∑ x_2, lw x_1.1 x_1.2 * (ft x_1.2 (x i) * GG x_1.1 ‖x i - x x_2‖ * ft x_1.2 (x x_2)) ≤ ∑ j, ww (x i) * KK ‖x i - x j‖ + ∑ x_1, ww (x x_1) * KK ‖x x_1 - x i‖
    rw [sum_comm, ← sum_add_distrib]; refine sum_le_sum fun j _ => ?_
    --> j : Fin 18;  x✝ : j ∈ univ
    --> ⊢ ∑ x_1 ∈ range 10 ×ˢ range 4, lw x_1.1 x_1.2 * (ft x_1.2 (x i) * GG x_1.1 ‖x i - x j‖ * ft x_1.2 (x j)) ≤ ww (x i) * KK ‖x i - x j‖ + ww (x j) * KK ‖x j - x i‖
    trans LL ‖x i-x j‖+(ww (x i)+ww (x j)-(2+sw*‖x i-x j‖^2))*KK ‖x i-x j‖
    --> ⊢ … ≤ LL ‖x i - x j‖ + (ww (x i) + ww (x j) - (2 + sw * ‖x i - x j‖ ^ 2)) * KK ‖x i - x j‖
    · rw [sum_product, LL, KK, mul_sum, ← sum_add_distrib]; refine sum_le_sum fun e _ => le_of_eq ?_
      --> e : ℕ;  x✝ : e ∈ range 10
      --> ⊢ ∑ y ∈ range 4, lw (e, y).1 (e, y).2 * (ft (e, y).2 (x i) * GG (e, y).1 ‖x i - x j‖ * ft (e, y).2 (x j)) = lc e * GG e ‖x i - x j‖ + … * (kc e * GG e ‖x i - x j‖)
      simp [sum_range_succ, lw, ft, ww, nsq]; ring
    --> ⊢ LL ‖x i - x j‖ + (ww (x i) + ww (x j) - (2 + sw * ‖x i - x j‖ ^ 2)) * KK ‖x i - x j‖ ≤ …
    rw [norm_sub_rev (x j)]; /-> ⊢ … ≤ ww (x i) * KK ‖x i - x j‖ + ww (x j) * KK ‖x i - x j‖ -/ linarith [LK (norm_nonneg (x i-x j))]
  --> ⊢ ∑ x ∈ range 10 ×ˢ range 4, ∑ m ∈ range 4, ∑ n ∈ range 4, t m * t n * (lw x.1 x.2 * ∑ p ∈ P, ∑ q ∈ P, QQ m x.1 x.2 p.1 p.2 * GG x.1 ‖pt p - pt q‖ * QQ n x.1 x.2 q.1 q.2) = …
  · rw [sum_comm]; refine sum_congr rfl fun m _ => ?_; rw [sum_comm]; refine sum_congr rfl fun n _ => ?_
    --> m : ℕ;  x✝¹ : m ∈ range 4;  n : ℕ;  x✝ : n ∈ range 4
    --> ⊢ ∑ x ∈ range 10 ×ˢ range 4, … = t m * t n * CM m n
    have d (p q) : ‖pt p-pt q‖^2 = d2 p.2 q.2+(pz p.1-pz q.1)^2 := by simp [nsq, pt, d2]; /-> ⊢ (PX p.2 0 - PX q.2 0) ^ 2 + (PX p.2 1 - PX q.2 1) ^ 2 = (PX p.2 0 - PX q.2 0) * (PX p.2 0 - PX q.2 0) + (PX p.2 1 - PX q.2 1) * (PX p.2 1 - PX q.2 1) -/ ring
    rw [← mul_sum]; /-> ⊢ t m * t n * ∑ i ∈ range 10 ×ˢ range 4, lw i.1 i.2 * ∑ p ∈ P, ∑ q ∈ P, QQ m i.1 i.2 p.1 p.2 * GG i.1 ‖pt p - pt q‖ * QQ n i.1 i.2 q.1 q.2 = t m * t n * CM m n -/ simp only [P, sum_product, CM, GG, d]
def Fq (A : ℕ) (x : Config 18) := ∑ i, LB A ‖x i-cen A‖-f0 A
lemma ons2 (x : Config 18) : ∑ i, Pot 3 (x i)+∑ A ∈ range 3, WM A 6/(2*ep A)*Fq A x^2 ≤ ∑ i, ∑ j, ww (x i)*KK ‖x i-x j‖+cst/2 := by
  have p (A) (h : A < 3) : ∑ i, Pot A (x i) = Fq A x+f0 A := by
    rw [Fq, sub_add_cancel]; refine sum_congr rfl fun i _ => sum_congr rfl fun e _ => ?_
    --> i : Fin 18;  x✝¹ : i ∈ univ;  e : ℕ;  x✝ : e ∈ range 10
    --> ⊢ ∑ c ∈ range 4, lw e c * ∑ p ∈ range 3 ×ˢ range 19, ft c (x i) * GG e ‖x i - pt p‖ * QQ A e c p.1 p.2 = lc e * bq A e * GG e ‖x i - cen A‖
    simp only [sum_product]; simp [sum_range_succ _ 3, sum_range_succ _ 2, sum_range_succ _ 1, QQ, h.ne, (by omega : A < 19), lw, ft, pt0]; /-> ⊢ lc e * (GG e ‖x i - cen A‖ * bq A e) = lc e * bq A e * GG e ‖x i - cen A‖ -/ ring
  let t (A) := if A = 3 then 1 else WM A 6/ep A*Fq A x
  have q (A) (h : A < 3) : t A*(ep A/WM A 6)*t A = t A*Fq A x ∧ WM A 6/(2*ep A)*Fq A x^2 = t A*Fq A x/2 := by
    have := (hf.2.2.2.1 A h).2.2; have := (hf.2.2.1 A (by omega)).1
    --> this✝ : 0 < WM A 6;  this : 0 < ep A
    simp only [t, h.ne, if_false]; /-> ⊢ WM A 6 / ep A * Fq A x * (ep A / WM A 6) * (WM A 6 / ep A * Fq A x) = WM A 6 / ep A * Fq A x * Fq A x ∧ WM A 6 / (2 * ep A) * Fq A x ^ 2 = WM A 6 / ep A * Fq A x * Fq A x / 2 -/ constructor <;> field_simp
  have t3 : t 3 = 1 := rfl
  clear_value t
  have a := ons x t; have b := hf.2.2.2.2.2.2.2.2.2.2.2.2.2.1 t
  --> a : 2 * ∑ m ∈ range 4, t m * ∑ i, Pot m (x i) ≤ 2 * ∑ i, ∑ j, ww (x i) * KK ‖x i - x j‖ + ∑ m ∈ range 4, ∑ n ∈ range 4, t m * t n * CM m n
  simp [sum_range_succ, t3, p] at a b ⊢
  --> a : 2 * (t 0 * (Fq 0 x + f0 0) + t 1 * (Fq 1 x + f0 1) + t 2 * (Fq 2 x + f0 2) + ∑ i, Pot 3 (x i)) ≤ … + (t 0 * t 0 * CM 0 0 + t 0 * t 1 * CM 0 1 + t 0 * t 2 * CM 0 2 + t 0 * CM 0 3 + (t 1 * t 0 * CM 1 0 + t 1 * t 1 * CM 1 1 + t 1 * t 2 * CM 1 2 + t 1 * CM 1 3) + (t 2 * t 0 * CM 2 0 + t 2 * t 1 * CM 2 1 + t 2 * t 2 * CM 2 2 + t 2 * CM 2 3) + (t 0 * CM 3 0 + t 1 * CM 3 1 + t 2 * CM 3 2 + CM 3 3))
  --> ⊢ ∑ i, Pot 3 (x i) + (WM 0 6 / (2 * ep 0) * Fq 0 x ^ 2 + WM 1 6 / (2 * ep 1) * Fq 1 x ^ 2 + WM 2 6 / (2 * ep 2) * Fq 2 x ^ 2) ≤ …
  linarith [q 0 (by omega), q 1 (by omega), q 2 (by omega)]
end W
end
end

-- Module U1
section
noncomputable section
namespace W
open QM Finset Function Numerics Real
variable [F : Fact N.Facts] {A : ℕ} {u v : Space → ℝ}
lemma ww1 (y) : 1 ≤ ww y := le_add_of_nonneg_right (by have := s0; /-> this : 0 < sw  ⊢ 0 ≤ sw * ‖y‖ ^ 2 -/ positivity)
lemma wwp (y) : 0 < ww y := one_pos.trans_le (ww1 y)
def ch (y : Space) := √(ww y)
lemma ch2 (y) : ch y^2 = ww y := sq_sqrt (wwp y).le
lemma chp (y) : 0 < ch y := sqrt_pos.2 (wwp y)
def wv (y : Space) := (ww y)⁻¹
lemma wv1 (y) : wv y*ww y = 1 ∧ 0 < wv y ∧ wv y ≤ 1 := ⟨inv_mul_cancel₀ (wwp y).ne', inv_pos.2 (wwp y), inv_le_one_of_one_le₀ (ww1 y)⟩
@[fun_prop] lemma wwt : Tempered ww := by unfold ww; /-> ⊢ Tempered fun y => 1 + sw * ‖y‖ ^ 2 -/ fun_prop
@[fun_prop] lemma wws : Slow ww := wwt.slow
lemma wwd : ContDiff ℝ (⊤ : ℕ∞) ww := contDiff_const.add (contDiff_const.mul (contDiff_norm_sq ℝ))
@[fun_prop] lemma cht : Tempered ch := wwt.sqrt one_pos ww1
@[fun_prop] lemma chs : Slow ch := cht.slow
lemma chd : ContDiff ℝ (⊤ : ℕ∞) ch := wwd.sqrt fun y => (wwp y).ne'
@[fun_prop] lemma wvt : Tempered wv := wwt.inv one_pos ww1
@[fun_prop] lemma wvs : Slow wv := wvt.slow
def nn (k : Fin 3) (y : Space) := sw*y k*wv y
@[fun_prop] lemma nnt (k) : Tempered (nn k) := by unfold nn; /-> ⊢ Tempered fun y => sw * y.ofLp k * wv y -/ fun_prop
@[fun_prop] lemma nns (k) : Slow (nn k) := (nnt k).slow
lemma pww (k y) : pd (unit k) ww y = sw*(2*y k) := by
  have := pd_norm_sq k 0 y; simp at this
  --> this : pd (unit k) (fun y => ‖y‖ ^ 2) y = 2 * y.ofLp k
  rw [← this, ← pd_const_mul]; unfold ww pd; /-> ⊢ (fderiv ℝ (fun y => 1 + sw * ‖y‖ ^ 2) y) (unit k) = (fderiv ℝ (fun y => sw * ‖y‖ ^ 2) y) (unit k) -/ rw [fderiv_const_add]
lemma pch {f : Space → ℝ} {y} (h : DifferentiableAt ℝ f y) (k) : pd (unit k) (fun y => ch y*f y) y = ch y*(nn k y*f y+pd (unit k) f y) := by
  have : pd (unit k) ch y = 1/(2*ch y)*_ := pd_comp (hasDerivAt_sqrt (wwp y).ne') (wwd.differentiable (by simp) y)
  --> this : pd (unit k) ch y = 1 / (2 * ch y) * pd (unit k) ww y
  have := chp y
  --> this : 0 < ch y
  rw [pd_mul (chd.differentiable (by simp) y) h, ‹pd _ ch y = _›, pww, nn, wv, ← ch2]; /-> ⊢ 1 / (2 * ch y) * (sw * (2 * y.ofLp k)) * f y + ch y * pd (unit k) f y = ch y * (sw * y.ofLp k * (ch y ^ 2)⁻¹ * f y + pd (unit k) f y) -/ field_simp
lemma pnn (k y) : DifferentiableAt ℝ (nn k) y ∧ pd (unit k) (nn k) y = sw*wv y-2*nn k y^2 := by
  have d := wwd.differentiable (by simp) y
  --> d : DifferentiableAt ℝ ww y
  have e : DifferentiableAt ℝ wv y := d.inv (wwp y).ne'
  have : pd (unit k) wv y = _ := pd_comp (hasDerivAt_inv (wwp y).ne') d
  --> this : pd (unit k) wv y = -(ww y ^ 2)⁻¹ * pd (unit k) ww y
  unfold nn; refine ⟨by fun_prop, ?_⟩
  --> ⊢ pd (unit k) (fun y => sw * y.ofLp k * wv y) y = sw * wv y - 2 * (sw * y.ofLp k * wv y) ^ 2
  rw [pd_mul (by fun_prop) e, this, pd_const_mul, pd_coord, pww, if_pos rfl, wv]; /-> ⊢ sw * 1 * (ww y)⁻¹ + sw * y.ofLp k * (-(ww y ^ 2)⁻¹ * (sw * (2 * y.ofLp k))) = sw * (ww y)⁻¹ - 2 * (sw * y.ofLp k * (ww y)⁻¹) ^ 2 -/ ring
def n2 (y : Space) := ∑ k, nn k y^2
@[fun_prop] lemma n2s : Slow n2 := by unfold n2; /-> ⊢ Slow fun y => ∑ k, nn k y ^ 2 -/ fun_prop
lemma n2e (y) : n2 y = sw*wv y*(1-wv y) := by
  have := (wv1 y).1; rw [ww, nsq] at this; simp only [n2, nn, Fin.sum_univ_three]; /-> this : wv y * (1 + sw * (y.ofLp 0 ^ 2 + y.ofLp 1 ^ 2 + y.ofLp 2 ^ 2)) = 1  ⊢ (sw * y.ofLp 0 * wv y) ^ 2 + (sw * y.ofLp 1 * wv y) ^ 2 + (sw * y.ofLp 2 * wv y) ^ 2 = sw * wv y * (1 - wv y) -/ linear_combination sw*wv y*this
lemma Phd {y} (h : y ≠ cen A) (k) : pd (unit k) (Ph A) y = -ph A 1 ‖y-cen A‖/‖y-cen A‖*(y-cen A) k := by
  unfold Ph; rw [pd_comp (f := fun y => ‖y-cen A‖) (phd A _).1 (DifferentiableAt.norm ℝ (by fun_prop) (sub_ne_zero.2 h)), pd_norm k h]; simp; /-> ⊢ -(ph A 1 ‖y - cen A‖ * ((y.ofLp k - (cen A).ofLp k) / ‖y - cen A‖)) = -ph A 1 ‖y - cen A‖ / ‖y - cen A‖ * (y.ofLp k - (cen A).ofLp k) -/ ring
def e1 (A : ℕ) (y : Space) := ∑ k, nn k y*pd (unit k) (Ph A) y
def e2 (A : ℕ) (y : Space) := (3*sw*wv y-n2 y)/2*Ph A y
@[fun_prop] lemma e1s (A) : Slow (e1 A) := by unfold e1; /-> ⊢ Slow fun y => ∑ k, nn k y * pd (unit k) (Ph A) y -/ fun_prop
@[fun_prop] lemma e2s (A) : Slow (e2 A) := by unfold e2; fun_prop
lemma dv (A) (h : Trial v) : ∫ y, ∑ k, pd (unit k) (fun y => nn k y*(Ph A y*v y)) y = 0 := by
  rw [integral_finsetSum _ fun k _ => (Rapid.pd (by fun_prop) _).integrable]; /-> ⊢ ∑ i, ∫ (a : Space), pd (unit i) (fun y => nn i y * (Ph A y * v y)) a = 0 -/ exact sum_eq_zero fun k _ => integral_pd (by fun_prop) _
lemma dv2 (A) (h : Trial v) : ∫ y, e1 A y*v y+2*(e2 A y*v y)+(∑ k, nn k y*pd (unit k) v y)*Ph A y-n2 y*(Ph A y*v y) = 0 := by
  rw [← dv A h]; apply integral_congr_ae
  --> ⊢ (fun a => e1 A a * v a + 2 * (e2 A a * v a) + (∑ k, nn k a * pd (unit k) v a) * Ph A a - n2 a * (Ph A a * v a)) =ᵐ[volume] fun a => ∑ k, pd (unit k) (fun y => nn k y * (Ph A y * v y)) a
  filter_upwards [h.ae_differentiableAt, (Pht A).ae_differentiableAt] with y a b
  --> y : Space;  a : DifferentiableAt ℝ v y;  b : DifferentiableAt ℝ (Ph A) y
  --> ⊢ e1 A y * v y + 2 * (e2 A y * v y) + (∑ k, nn k y * pd (unit k) v y) * Ph A y - n2 y * (Ph A y * v y) = ∑ k, pd (unit k) (fun y => nn k y * (Ph A y * v y)) y
  simp only [fun k => pd_mul (v := unit k) (pnn k y).1 (b.fun_mul a), pd_mul b a, fun k => (pnn k y).2, e1, e2, n2, Fin.sum_univ_three]; ring
lemma grn (A) (h : Test v) : ∫ y, ∑ k, pd (unit k) (Ph A) y*pd (unit k) v y = -2*∫ y, (ph A 2 ‖y-cen A‖/2-ph A 1 ‖y-cen A‖/‖y-cen A‖)*v y := by
  have w := WeakDeriv.radial (g := fun r => -ph A 1 r) (g' := ph A 2) (cen A) Set.countable_empty (by fun_prop) (fun r _ _ => by simpa using (phd A r).2.fun_neg) (by fun_prop) (by fun_prop)
  --> w : ∀ (k : Fin 3), WeakDeriv (unit k) (fun x => -ph A 1 ‖x - cen A‖ / ‖x - cen A‖ * (x - cen A).ofLp k) fun x => -ph A 1 ‖x - cen A‖ / ‖x - cen A‖ + (ph A 2 ‖x - cen A‖ - -ph A 1 ‖x - cen A‖ / ‖x - cen A‖) * ((x - cen A).ofLp k / ‖x - cen A‖) ^ 2
  have e (k) : ∫ y, pd (unit k) (Ph A) y*pd (unit k) v y = _ := (integral_congr_ae ((volume.ae_ne (cen A)).mono fun y n => by simp only [Phd n])).trans ((w k).by_parts v h)
  --> e : ∀ (k : Fin 3), ∫ (y : Space), pd (unit k) (Ph A) y * pd (unit k) v y = -∫ (x : Space), (-ph A 1 ‖x - cen A‖ / ‖x - cen A‖ + (ph A 2 ‖x - cen A‖ - -ph A 1 ‖x - cen A‖ / ‖x - cen A‖) * ((x - cen A).ofLp k / ‖x - cen A‖) ^ 2) * v x
  rw [integral_finsetSum _ (by fun_prop)]; simp only [e]
  --> ⊢ ∑ x, -∫ (x_1 : Space), (-ph A 1 ‖x_1 - cen A‖ / ‖x_1 - cen A‖ + (ph A 2 ‖x_1 - cen A‖ - -ph A 1 ‖x_1 - cen A‖ / ‖x_1 - cen A‖) * ((x_1 - cen A).ofLp x / ‖x_1 - cen A‖) ^ 2) * v x_1 = …
  rw [sum_neg_distrib, ← integral_finsetSum _ fun k _ => ((w k).weight'.mul_rapid h.rapid).integrable, neg_mul, ← integral_const_mul]
  --> ⊢ -∫ (a : Space), ∑ i, (-ph A 1 ‖a - cen A‖ / ‖a - cen A‖ + (ph A 2 ‖a - cen A‖ - -ph A 1 ‖a - cen A‖ / ‖a - cen A‖) * ((a - cen A).ofLp i / ‖a - cen A‖) ^ 2) * v a = -∫ (a : Space), 2 * ((ph A 2 ‖a - cen A‖ / 2 - ph A 1 ‖a - cen A‖ / ‖a - cen A‖) * v a)
  congr 1; refine integral_congr_ae ((volume.ae_ne (cen A)).mono fun y n => ?_)
  --> y : Space;  n : y ≠ cen A  ⊢ (fun a => …) y = (fun a => …) y
  have : ∑ k, ((y-cen A) k/‖y-cen A‖)^2 = 1 := by
    have := norm_sub_pos_iff.2 n; simp only [Fin.sum_univ_three, div_pow, ← add_div, ← nsq]; /-> this : 0 < ‖y - cen A‖  ⊢ ‖y - cen A‖ ^ 2 / ‖y - cen A‖ ^ 2 = 1 -/ field_simp
  simp only [← sum_mul, sum_add_distrib, ← mul_sum, this]; simp; /-> ⊢ (3 * (-ph A 1 ‖y - cen A‖ / ‖y - cen A‖) + (ph A 2 ‖y - cen A‖ - -ph A 1 ‖y - cen A‖ / ‖y - cen A‖)) * v y = 2 * ((ph A 2 ‖y - cen A‖ / 2 - ph A 1 ‖y - cen A‖ / ‖y - cen A‖) * v y) -/ ring
lemma Vne (y) : Vn y = ∑ B ∈ range 5, ZZ B*(1/‖y-cen B‖) := by simp [Vn, nuclei, sum_range_succ, ZZ, cen, PX]; /-> ⊢ 5 / ‖y - !₂[-2.299, -0.48, 0]‖ + (6 / ‖y - !₂[0.822, -1.705, 0]‖ + (5 / ‖y - !₂[0.283, 2.228, 0]‖ + (‖y - !₂[3.11, -3.068, 0]‖⁻¹ + ‖y - !₂[2.037, 4.554, 0]‖⁻¹))) = 5 * ‖y - !₂[-2.299, -0.48, 0]‖⁻¹ + 6 * ‖y - !₂[0.822, -1.705, 0]‖⁻¹ + 5 * ‖y - !₂[0.283, 2.228, 0]‖⁻¹ + ‖y - !₂[3.11, -3.068, 0]‖⁻¹ + ‖y - !₂[2.037, 4.554, 0]‖⁻¹ -/ ring
lemma core (h : A < 3) (tu : Test u) (ev : v = fun y => ch y*u y) (z : Config 17) :
    aa A v*form₁ (Vz gap z) (fun y => ch y*Ph A y) u+aa A v*(∫ y, gm A ‖y-cen A‖*v y)+mu A*aa A v^2 ≤
    ∑ j, (∫ y, ind A y*(ss (z j) y*v y^2))+eta A*(∫ y, tt ‖y-cen A‖^3*v y^2)+aa A v^2*(∑ j, LB A ‖z j-cen A‖+∑ j, rem A ‖z j-cen A‖-f0 A-ep A)+aa A v*((∫ y, LB A ‖y-cen A‖*Ph A y*v y)+2*∫ y, rem A ‖y-cen A‖*Ph A y*v y) := by
  have t : Test v := ev ▸ tu.smooth_mul chd
  have r := t.rapid; have h5 : A < 5 := by omega
  --> r : Rapid v
  have s := s0
  --> s : 0 < sw
  have f : form₁ (Vz gap z) (fun y => ch y*Ph A y) u = ∫ y, (∑ k, pd (unit k) (Ph A) y*pd (unit k) v y)/2+(e1 A y*v y+2*(e2 A y*v y)+(∑ k, nn k y*pd (unit k) v y)*Ph A y-n2 y*(Ph A y*v y))/2-e1 A y*v y-e2 A y*v y+Vz gap z y*Ph A y*v y := by
    refine integral_congr_ae ((Pht A).ae_differentiableAt.mono fun y d => ?_)
    --> y : Space;  d : DifferentiableAt ℝ (Ph A) y
    --> ⊢ (fun x => ∑ k, pd (unit k) (fun y => ch y * Ph A y) x * pd (unit k) u x / 2 + Vz gap z x * ((fun y => ch y * Ph A y) x * u x)) y = (fun y => …) y
    simp only [ev, pch d, pch (tu.differentiable y), e1, n2, Fin.sum_univ_three]; ring
  rw [integral_add (by fun_prop) (by fun_prop), integral_sub (by fun_prop) (by fun_prop), integral_sub (by fun_prop) (by fun_prop), integral_add (by fun_prop) (by fun_prop), integral_div, integral_div, dv2 A t.trial, grn A t] at f
  --> f : … = (((-2 * ∫ (y : Space), (ph A 2 ‖y - cen A‖ / 2 - ph A 1 ‖y - cen A‖ / ‖y - cen A‖) * v y) / 2 + 0 / 2 - ∫ (a : Space), e1 A a * v a) - ∫ (a : Space), e2 A a * v a) + ∫ (a : Space), Vz gap z a * Ph A a * v a
  have f2 : ∫ y, Vz gap z y*Ph A y*v y = ∫ y, ∑ j, 1/‖y-z j‖*Ph A y*v y-∑ B ∈ range 5, ZZ B*(1/‖y-cen B‖*Ph A y*v y)+gap*(Ph A y*v y) := by
    simp only [Vz, Vne, add_mul, sub_mul, sum_mul, mul_assoc]
  have g : ∫ y, gm A ‖y-cen A‖*v y = ∫ y, (ph A 2 ‖y-cen A‖/2-ph A 1 ‖y-cen A‖/‖y-cen A‖)*v y+ZZ A*(1/‖y-cen A‖*Ph A y*v y)+2*eta A*(tt ‖y-cen A‖^3*Ph A y*v y)+LB A ‖y-cen A‖*Ph A y*v y+2*(rem A ‖y-cen A‖*Ph A y*v y) := icongr fun y => by unfold gm Ph; /-> y : Space  ⊢ (long) -/ ring
  have Y : YY A v = ∫ y, tt ‖y-cen A‖^3*v y^2-2*aa A v*(tt ‖y-cen A‖^3*Ph A y*v y)+aa A v^2*Dn A 0 8 y := icongr fun y => by simp only [Dn, Ph, ph]; /-> y : Space  ⊢ tt ‖y - cen A‖ ^ 3 * (v y - aa A v * (tt ‖y - cen A‖ ^ (3 - 0) * PP A 0 ‖y - cen A‖)) ^ 2 = tt ‖y - cen A‖ ^ 3 * v y ^ 2 - 2 * aa A v * (tt ‖y - cen A‖ ^ 3 * (tt ‖y - cen A‖ ^ (3 - 0) * PP A 0 ‖y - cen A‖) * v y) + aa A v ^ 2 * (tt ‖y - cen A‖ ^ (8 + 1) * PP A 0 ‖y - cen A‖ ^ 2) -/ ring
  have d := dv2 A (Pht A); simp only [← e1.eq_1] at d
  --> d : ∫ (y : Space), e1 A y * Ph A y + 2 * (e2 A y * Ph A y) + e1 A y * Ph A y - n2 y * (Ph A y * Ph A y) = 0
  isplit at f2 g Y d; rw [← aa] at f2; simp only [mom0, Nat.reduceAdd] at Y
  --> f2 : … = ((∑ i, ∫ (a : Space), 1 / ‖a - z i‖ * Ph A a * v a) - ∑ x ∈ range 5, ZZ x * ∫ (a : Space), 1 / ‖a - cen x‖ * Ph A a * v a) + gap * aa A v
  --> g : … = ((((∫ (a : Space), (ph A 2 ‖a - cen A‖ / 2 - ph A 1 ‖a - cen A‖ / ‖a - cen A‖) * v a) + ZZ A * ∫ (a : Space), 1 / ‖a - cen A‖ * Ph A a * v a) + 2 * eta A * ∫ (a : Space), tt ‖a - cen A‖ ^ 3 * Ph A a * v a) + ∫ (a : Space), LB A ‖a - cen A‖ * Ph A a * v a) + 2 * ∫ (a : Space), rem A ‖a - cen A‖ * Ph A a * v a
  --> d : (((∫ (a : Space), e1 A a * Ph A a) + 2 * ∫ (a : Space), e2 A a * Ph A a) + ∫ (a : Space), e1 A a * Ph A a) - ∫ (a : Space), n2 a * (Ph A a * Ph A a) = 0
  --> Y : YY A v = ((∫ (a : Space), tt ‖a - cen A‖ ^ 3 * v a ^ 2) - 2 * aa A v * ∫ (a : Space), tt ‖a - cen A‖ ^ 3 * Ph A a * v a) + aa A v ^ 2 * MM A 0 9 0
  have d0 : 0 ≤ ∫ y, n2 y*(Ph A y*Ph A y) := integral_nonneg fun y => mul_nonneg (by unfold n2; positivity) (mul_self_nonneg _)
  have c2 := (abs_le.1 (cross h r (e2s A).weight (p := fun y => (3*sw/2)^2*Dn A 0 2 y) (by fun_prop) 0 (et0 h5 6) (.of_forall fun y => by
    --> y : Space
    --> ⊢ 0 ≤ (3 * sw / 2) ^ 2 * Dn A 0 2 y ∧ (e2 A y - 0 * Ph A y) ^ 2 ≤ tt ‖y - cen A‖ ^ 3 * ((3 * sw / 2) ^ 2 * Dn A 0 2 y)
    refine ⟨mul_nonneg (sq_nonneg _) (Dn0 ..), ?_⟩
    --> ⊢ (e2 A y - 0 * Ph A y) ^ 2 ≤ tt ‖y - cen A‖ ^ 3 * ((3 * sw / 2) ^ 2 * Dn A 0 2 y)
    obtain ⟨-, a, b⟩ := wv1 y
    --> a : 0 < wv y;  b : wv y ≤ 1
    have : (sw*(2*wv y+wv y^2)/2)^2*Ph A y^2 ≤ (sw*(2*1+1^2)/2)^2*Ph A y^2 := by gcongr
    simp only [e2, n2e, Dn, Ph, ph] at this ⊢; linear_combination this))).1
  --> c2 : -(et A 6 * YY A v + (aa A v ^ 2 * ∫ (y : Space), (3 * sw / 2) ^ 2 * Dn A 0 2 y) / (4 * et A 6)) ≤ (aa A v * ∫ (y : Space), e2 A y * v y) - aa A v ^ 2 * ∫ (y : Space), e2 A y * Ph A y
  rw [integral_const_mul, mom0, ← I2] at c2
  --> c2 : -(et A 6 * YY A v + aa A v ^ 2 * I2 A / (4 * et A 6)) ≤ …
  have c1 := (abs_le.1 (cross h r (e1s A).weight (p := fun y => Dn A 1 0 y/‖y-cen A‖^2*(0+0*De A ((1/2:ℝ) • cen A) y+sw^2*De A ((1/2:ℝ) • cen A) y^2)) (by fun_prop) 0 (et0 h5 5) ((volume.ae_ne (cen A)).mono fun y n => by
    --> y : Space;  n : y ≠ cen A
    --> ⊢ 0 ≤ Dn A 1 0 y / ‖y - cen A‖ ^ 2 * (0 + 0 * De A ((1 / 2) • cen A) y + sw ^ 2 * De A ((1 / 2) • cen A) y ^ 2) ∧ (e1 A y - 0 * Ph A y) ^ 2 ≤ tt ‖y - cen A‖ ^ 3 * (Dn A 1 0 y / ‖y - cen A‖ ^ 2 * (0 + 0 * De A ((1 / 2) • cen A) y + sw ^ 2 * De A ((1 / 2) • cen A) y ^ 2))
    have := Dn0 A 1 0 y
    --> this : 0 ≤ Dn A 1 0 y
    refine ⟨by simp only [zero_mul, zero_add]; positivity, ?_⟩
    --> ⊢ (e1 A y - 0 * Ph A y) ^ 2 ≤ tt ‖y - cen A‖ ^ 3 * (Dn A 1 0 y / ‖y - cen A‖ ^ 2 * (0 + 0 * De A ((1 / 2) • cen A) y + sw ^ 2 * De A ((1 / 2) • cen A) y ^ 2))
    obtain ⟨-, a, b⟩ := wv1 y
    --> a : 0 < wv y;  b : wv y ≤ 1
    have e : e1 A y = -wv y*(sw*ph A 1 ‖y-cen A‖/‖y-cen A‖*De A ((1/2:ℝ) • cen A) y) := by simp only [e1, Phd n, De, nsq, nn]; simp [Fin.sum_univ_three]; ring
    rw [e, zero_mul, sub_zero, mul_pow, neg_sq]; grw [b]; apply le_of_eq; simp only [Dn, ph]; ring))).1
  --> c1 : -(et A 5 * YY A v + (aa A v ^ 2 * ∫ (y : Space), Dn A 1 0 y / ‖y - cen A‖ ^ 2 * (0 + 0 * De A ((1 / 2) • cen A) y + sw ^ 2 * De A ((1 / 2) • cen A) y ^ 2)) / (4 * et A 5)) ≤ (aa A v * ∫ (y : Space), e1 A y * v y) - aa A v ^ 2 * ∫ (y : Space), e1 A y * Ph A y
  have m (j) : ∫ y, Dn A 1 0 y/‖y-cen A‖^2*‖y-cen A‖^(j+2) = MM A 1 1 j := (integral_congr_ae ((volume.ae_ne (cen A)).mono fun y n => by
    --> j : ℕ;  y : Space;  n : y ≠ cen A
    --> ⊢ Dn A 1 0 y / ‖y - cen A‖ ^ 2 * ‖y - cen A‖ ^ (j + 2) = Dn A 1 0 y * ‖y - cen A‖ ^ j
    have := norm_sub_pos_iff.2 n; field_simp; ring)).trans (mom A 1 0 j)
  unfold De at c1
  --> c1 : -(et A 5 * YY A v + (aa A v ^ 2 * ∫ (y : Space), Dn A 1 0 y / ‖y - cen A‖ ^ 2 * (0 + 0 * (‖y - (1 / 2) • cen A‖ ^ 2 - ‖(1 / 2) • cen A - cen A‖ ^ 2) + sw ^ 2 * (‖y - (1 / 2) • cen A‖ ^ 2 - ‖(1 / 2) • cen A - cen A‖ ^ 2) ^ 2)) / (4 * et A 5)) ≤ …
  rw [ang (fun r => tt r^(0+1)*PP A 1 r^2/r^2) _ _ (fun y => Dn A 1 0 y/‖y-cen A‖^2) (fun _ => rfl) (by fun_prop), m 0, m 2, show ‖(1/2:ℝ) • cen A-cen A‖^2 = RA A^2/4 by rw [← ncen]; simp [nsq]; ring] at c1
  --> c1 : -(et A 5 * YY A v + aa A v ^ 2 * ((0 * ∫ (y : Space), Dn A 1 0 y / ‖y - cen A‖ ^ 2) + (0 + 4 / 3 * sw ^ 2 * (RA A ^ 2 / 4)) * MM A 1 1 0 + sw ^ 2 * MM A 1 1 2) / (4 * et A 5)) ≤ …
  have E := sum_le_sum fun j (_ : j ∈ univ) => elec h r (z j)
  --> E : ∑ i, aa A v * ∫ (y : Space), 1 / ‖y - z i‖ * Ph A y * v y ≤ ∑ i, ((∫ (y : Space), ind A y * (ss (z i) y * v y ^ 2)) + et A 7 * YY A v + aa A v ^ 2 * (bb A + LB A ‖z i - cen A‖ + rem A ‖z i - cen A‖))
  simp only [sum_add_distrib, ← mul_sum, sum_const, card_univ, Fintype.card_fin, nsmul_eq_mul, Nat.cast_ofNat] at E
  --> E : aa A v * ∑ i, … ≤ (∑ x, ∫ (y : Space), ind A y * (ss (z x) y * v y ^ 2)) + et A 7 * (17 * YY A v) + aa A v ^ 2 * (17 * bb A + ∑ x, LB A ‖z x - cen A‖ + ∑ x, rem A ‖z x - cen A‖)
  have N : ∑ B ∈ range 5, (aa A v^2*(if B = A then 0 else ZZ B*(1/√(d2 B A)-NC A √(d2 B A)/(4*et A B)))+aa A v*(if B = A then ZZ A*∫ y, 1/‖y-cen A‖*Ph A y*v y else 0)) ≤ ∑ B ∈ range 5, (aa A v*(ZZ B*∫ y, 1/‖y-cen B‖*Ph A y*v y)+YY A v*if B = A then 0 else ZZ B*et A B) := sum_le_sum fun B b => by
    --> B : ℕ;  b : B ∈ range 5
    --> ⊢ ((aa A v ^ 2 * if B = A then 0 else ZZ B * (1 / √(d2 B A) - NC A √(d2 B A) / (4 * et A B))) + aa A v * if B = A then ZZ A * ∫ (y : Space), 1 / ‖y - cen A‖ * Ph A y * v y else 0) ≤ aa A v * (ZZ B * ∫ (y : Space), 1 / ‖y - cen B‖ * Ph A y * v y) + YY A v * if B = A then 0 else ZZ B * et A B
    rw [mem_range] at b; split_ifs with n
    --> b : B < 5;  n : B = A  ⊢ aa A v ^ 2 * 0 + aa A v * (ZZ A * …) ≤ … + YY A v * 0
    · simp [n]
    --> b : B < 5;  n : ¬B = A  ⊢ aa A v ^ 2 * (ZZ B * …) + aa A v * 0 ≤ … + YY A v * (ZZ B * et A B)
    rw [← dcen]; /-> ⊢ aa A v ^ 2 * (ZZ B * (1 / ‖cen B - cen A‖ - NC A ‖cen B - cen A‖ / (4 * et A B))) + aa A v * 0 ≤ … -/ linear_combination mul_le_mul_of_nonneg_left (abs_le.1 (nucl h r (et0 h5 B) (dfar h b n))).1 (Z0 B)
  simp only [sum_add_distrib, ← mul_sum, sum_ite_eq', mem_range, h5, if_true] at N
  --> N : (aa A v ^ 2 * ∑ i ∈ range 5, if i = A then 0 else ZZ i * (1 / √(d2 i A) - NC A √(d2 i A) / (4 * et A i))) + aa A v * (ZZ A * …) ≤ (aa A v * ∑ i ∈ range 5, ZZ i * ∫ (y : Space), 1 / ‖y - cen i‖ * Ph A y * v y) + YY A v * ∑ i ∈ range 5, if i = A then 0 else ZZ i * et A i
  rw [f, f2, g, mu, I1]
  linear_combination E+N+c1+c2+eta A*Y-YY A v*eta.eq_1 A-aa A v^2/2*d+(1/2)*mul_nonneg (sq_nonneg (aa A v)) d0
def fo (A : ℕ) (y : Space) := ch y*Ph A y
@[fun_prop] lemma forr (A) : Rapid (fo A) := by unfold fo; fun_prop
def OB (y : Space) := ww y*KK 0+nu-Pot 3 y+∑ A ∈ range 3, 2*WM A 6*rem A ‖y-cen A‖
@[fun_prop] lemma OBs : Slow OB := by unfold OB; /-> ⊢ Slow fun y => ww y * KK 0 + nu - Pot 3 y + ∑ A ∈ range 3, 2 * WM A 6 * rem A ‖y - cen A‖ -/ fun_prop
lemma slice (tu : Test u) (z : Config 17) : ∫ y, (OB y+∑ j, ww y*KK ‖y-z j‖)*u y^2 ≤ form₁ (Vz gap z) (Wu ch Ph u) u+
    ∑ A ∈ range 3, ((∫ y, fo A y*((LB A ‖y-cen A‖+∑ j, LB A ‖z j-cen A‖-f0 A)*u y))^2/(4*ep A)+(∫ y, fo A y*u y)*(∫ y, fo A y*((rem A ‖y-cen A‖+∑ j, rem A ‖z j-cen A‖)*u y))+(∫ y, rem A ‖y-cen A‖*fo A y*u y)*∫ y, fo A y*u y) := by
  obtain ⟨v, ev⟩ : ∃ v, v = fun y => ch y*u y := ⟨_, rfl⟩
  have t : Test v := ev ▸ tu.smooth_mul chd
  have r := t.rapid
  --> r : Rapid v
  have ea (A) : ∫ y, ch y*Ph A y*u y = aa A v := icongr fun y => by rw [ev]; /-> A : ℕ;  y : Space  ⊢ ch y * Ph A y * u y = Ph A y * (fun y => ch y * u y) y -/ ring
  have w : form₁ (Vz gap z) (fun y => ch y*v y) u = form₁ (Vz gap z) (Wu ch Ph u) u+∑ A ∈ range 3, aa A v*form₁ (Vz gap z) (fun y => ch y*Ph A y) u := by
    rw [← form₁_sum (wz _ _) _ _ (by fun_prop) tu.trial, ← form₁_add (wz _ _) (by unfold Wu Ru; fun_prop) (by fun_prop) tu.trial]
    --> ⊢ … = form₁ (Vz gap z) (fun x => Wu ch Ph u x + ∑ i ∈ range 3, aa i v * (ch x * Ph i x)) u
    congr 1; ext y; simp only [Wu, Ru, ea, sum_range_succ, sum_range_zero, congrFun ev y]; /-> y : Space  ⊢ ch y * (ch y * u y) = ch y * (ch y * u y - (0 + Ph 0 y * aa 0 v + Ph 1 y * aa 1 v + Ph 2 y * aa 2 v)) + (0 + aa 0 v * (ch y * Ph 0 y) + aa 1 v * (ch y * Ph 1 y) + aa 2 v * (ch y * Ph 2 y)) -/ ring
  have eV (A r) : VA A r = UU A r-2*WM A 6*rem A r*(wm A r)⁻¹-eta A*tt r^3-ZZ A*(1/r) := by simp only [VA, XX, UU, min_self]; /-> ⊢ uz A + ∑ x ∈ range 10, uc A x * GG x r - 2 * WM A 6 * rem A r / wm A r - eta A * tt r ^ 3 - ZZ A / r = uz A + ∑ x ∈ range 10, uc A x * GG x r - 2 * WM A 6 * rem A r * (wm A r)⁻¹ - eta A * tt r ^ 3 - ZZ A * (1 / r) -/ ring
  have wV (A) : Weight fun y => VA A ‖y-cen A‖ := by
    have a : Slow (UU A) := .add (.const _) (Ssl _)
    have b : Slow fun y => (wm A ‖y-cen A‖)⁻¹ := (Tempered.inv (by unfold wm; fun_prop) one_pos fun _ => wm0 ..).slow
    simp only [eV]; /-> ⊢ Weight fun y => UU A ‖y - cen A‖ - 2 * WM A 6 * rem A ‖y - cen A‖ * (wm A ‖y - cen A‖)⁻¹ - eta A * tt ‖y - cen A‖ ^ 3 - ZZ A * (1 / ‖y - cen A‖) -/ exact (((a.comp (by fun_prop)).sub (.mul (by fun_prop) b)).sub (by fun_prop)).weight.sub (by fun_prop)
  obtain ⟨T, iT, eT⟩ : ∃ T : ℕ → Space → ℝ, (∀ A, Integrable (T A)) ∧ ∀ A y, om A (‖y-cen A‖^2)*(gradSq v y/2)+VA A ‖y-cen A‖*v y^2 = T A y := ⟨_, fun A => Integrable.fun_add (by fun_prop) ((wV A).mul_rapid (by fun_prop : Rapid fun y => v y^2)).integrable, fun _ _ => rfl⟩
  have P : ∫ y, (OB y+∑ j, ww y*KK ‖y-z j‖)*u y^2+∑ A ∈ range 5, T A y+∑ A ∈ range 3, (∑ j, ind A y*(ss (z j) y*v y^2)+eta A*(tt ‖y-cen A‖^3*v y^2)) ≤ form₁ (Vz gap z) (fun y => ch y*v y) u := by
    have tv : Trial fun y => ch y*v y := by fun_prop
    refine integral_mono_ae (by fun_prop) (by fun_prop) ((ae_all_iff.2 fun j => ssp (z j)).mono fun y hs => ?_)
    --> y : Space;  hs : ∀ (i : Fin 17), 0 ≤ ss (z i) y ∧ 1 ≤ ss (z i) y * PQ ‖y - z i‖
    --> ⊢ (fun y => …) y ≤ (fun x => ∑ k, pd (unit k) (fun y => ch y * v y) x * pd (unit k) u x / 2 + Vz gap z x * ((fun y => ch y * v y) x * u x)) y
    have v2 : v y^2 = ww y*u y^2 := by rw [ev, ← ch2]; /-> ⊢ (fun y => ch y * u y) y ^ 2 = ch y ^ 2 * u y ^ 2 -/ ring
    have k : ∑ k, pd (unit k) (fun y => ch y*v y) y*pd (unit k) u y/2+Vz gap z y*(ch y*v y*u y) = gradSq v y/2+(Vz gap z y-n2 y/2)*v y^2 := by
      simp only [pch (t.differentiable y), gradSq]; simp only [ev, pch (tu.differentiable y), n2, Fin.sum_univ_three]; ring
    have n : n2 y ≤ sw/4 := by rw [n2e]; /-> ⊢ sw * wv y * (1 - wv y) ≤ sw / 4 -/ linarith [mul_nonneg s0.le (sq_nonneg (wv y-1/2))]
    have i : ∑ A ∈ range 3, ind A y ≤ 1 := by
      have := @tdis 0 1 (by omega) (by omega) (by omega) y; have := @tdis 0 2 (by omega) (by omega) (by omega) y; have := @tdis 1 2 (by omega) (by omega) (by omega) y
      --> this✝¹ : 1.675 ≤ ‖y - cen 0‖ ∨ 1.675 ≤ ‖y - cen 1‖;  this✝ : 1.675 ≤ ‖y - cen 0‖ ∨ 1.675 ≤ ‖y - cen 2‖
      --> this : 1.675 ≤ ‖y - cen 1‖ ∨ 1.675 ≤ ‖y - cen 2‖
      simp only [sum_range_succ, sum_range_zero, ind]; /-> ⊢ (((0 + if ‖y - cen 0‖ < 1.675 then 1 else 0) + if ‖y - cen 1‖ < 1.675 then 1 else 0) + if ‖y - cen 2‖ < 1.675 then 1 else 0) ≤ 1 -/ split_ifs <;> (try norm_num) <;> casesm* _ ∨ _ <;> linarith
    have i := mul_le_mul_of_nonneg_right i (mul_nonneg (sum_nonneg fun j (_ : j ∈ univ) => (hs j).1) (sq_nonneg (v y)))
    --> i : (∑ A ∈ range 3, ind A y) * ((∑ i, ss (z i) y) * v y ^ 2) ≤ 1 * ((∑ i, ss (z i) y) * v y ^ 2)
    have o := mul_le_mul_of_nonneg_right (omsum y) (by unfold gradSq; positivity : 0 ≤ gradSq v y/2)
    --> o : (∑ A ∈ range 5, om A (‖y - cen A‖ ^ 2)) * (gradSq v y / 2) ≤ 1 * (gradSq v y / 2)
    have R : ∑ A ∈ range 3, (2*WM A 6*rem A ‖y-cen A‖*u y^2+eta A*(tt ‖y-cen A‖^3*v y^2)) ≤ ∑ A ∈ range 5, (UU A ‖y-cen A‖-VA A ‖y-cen A‖-ZZ A*(1/‖y-cen A‖))*v y^2 := by
      refine (sum_le_sum_of_subset_of_nonneg (range_mono (by omega : 3 ≤ 5)) fun A h _ => ?_).trans (sum_le_sum fun A h => ?_) <;> rw [mem_range] at h <;> have := WM0 A <;> have := rem0 h ‖y-cen A‖
      --> A : ℕ;  h : A < 5;  x✝ : A ∉ range 3;  this✝ : 0 ≤ WM A 6;  this : 0 ≤ rem A ‖y - cen A‖
      --> ⊢ 0 ≤ 2 * WM A 6 * rem A ‖y - cen A‖ * u y ^ 2 + eta A * (tt ‖y - cen A‖ ^ 3 * v y ^ 2)
      · have := eta0 h; have := t0 ‖y-cen A‖; /-> this✝ : 0 ≤ eta A;  this : 0 ≤ tt ‖y - cen A‖ -/ positivity
      --> A : ℕ;  h : A < 5;  this✝ : 0 ≤ WM A 6;  this : 0 ≤ rem A ‖y - cen A‖
      --> ⊢ 2 * WM A 6 * rem A ‖y - cen A‖ * u y ^ 2 + eta A * (tt ‖y - cen A‖ ^ 3 * v y ^ 2) ≤ (UU A ‖y - cen A‖ - VA A ‖y - cen A‖ - ZZ A * (1 / ‖y - cen A‖)) * v y ^ 2
      have : 1 ≤ (wm A ‖y-cen A‖)⁻¹*ww y := by
        rw [one_le_inv_mul₀ (wmp ..), wm, ww, ← ncen]; have := s0; gcongr
        --> this : 0 < sw  ⊢ max 0 (‖cen A‖ - ‖y - cen A‖) ≤ ‖y‖
        exact max_le (norm_nonneg _) (by have := tri A 0 y; simp at this; /-> this : ‖cen A‖ ≤ ‖y‖ + ‖y - cen A‖  ⊢ ‖cen A‖ - ‖y - cen A‖ ≤ ‖y‖ -/ linarith)
      rw [eV, v2]; /-> ⊢ … + eta A * (tt ‖y - cen A‖ ^ 3 * (ww y * u y ^ 2)) ≤ (UU A ‖y - cen A‖ - (UU A ‖y - cen A‖ - 2 * WM A 6 * rem A ‖y - cen A‖ * (wm A ‖y - cen A‖)⁻¹ - eta A * tt ‖y - cen A‖ ^ 3 - ZZ A * (1 / ‖y - cen A‖)) - ZZ A * (1 / ‖y - cen A‖)) * (ww y * u y ^ 2) -/ linarith [mul_le_mul_of_nonneg_left this (by positivity : 0 ≤ 2*WM A 6*rem A ‖y-cen A‖*u y^2)]
    have p := mul_le_mul_of_nonneg_right (point y) (sq_nonneg (u y))
    --> p : nu * u y ^ 2 ≤ (ww y * (gap - sw / 8 - KK 0 - ∑ A ∈ range 5, UU A ‖y - cen A‖) + Pot 3 y) * u y ^ 2
    have n := mul_le_mul_of_nonneg_right n (sq_nonneg (v y))
    --> n : n2 y * v y ^ 2 ≤ sw / 4 * v y ^ 2
    simp only [k]
    --> ⊢ … ≤ gradSq v y / 2 + (Vz gap z y - n2 y / 2) * v y ^ 2
    simp only [← eT, OB, Vz, Vne, ss, sum_add_distrib, sum_sub_distrib, ← sum_mul, ← mul_sum, v2] at R i n ⊢
    --> R : (∑ i ∈ range 3, 2 * WM i 6 * rem i ‖y - cen i‖) * u y ^ 2 + ∑ x ∈ range 3, eta x * (tt ‖y - cen x‖ ^ 3 * (ww y * u y ^ 2)) ≤ (∑ x ∈ range 5, UU x ‖y - cen x‖ - ∑ x ∈ range 5, VA x ‖y - cen x‖ - ∑ x ∈ range 5, ZZ x * (1 / ‖y - cen x‖)) * (ww y * u y ^ 2)
    --> i : (∑ A ∈ range 3, ind A y) * ((∑ x, 1 / ‖y - z x‖ - ∑ x, KK ‖y - z x‖) * (ww y * u y ^ 2)) ≤ 1 * ((∑ x, 1 / ‖y - z x‖ - ∑ x, KK ‖y - z x‖) * (ww y * u y ^ 2))
    --> n : n2 y * (ww y * u y ^ 2) ≤ sw / 4 * (ww y * u y ^ 2)  ⊢ (long)
    linarith
  isplit at P
  --> P : ((∫ (a : Space), (OB a + ∑ j, ww a * KK ‖a - z j‖) * u a ^ 2) + ∑ i ∈ range 5, ∫ (a : Space), T i a) + ∑ x ∈ range 3, ((∑ i, ∫ (a : Space), ind x a * (ss (z i) a * v a ^ 2)) + eta x * ∫ (a : Space), tt ‖a - cen x‖ ^ 3 * v a ^ 2) ≤ …
  have At := sum_nonneg fun A h => atom (mem_range.1 h) t
  --> At : 0 ≤ ∑ i ∈ range 5, (((∫ (y : Space), om i (‖y - cen i‖ ^ 2) * (gradSq v y / 2) + VA i ‖y - cen i‖ * v y ^ 2) + (∫ (y : Space), Ph i y * v y) * ∫ (y : Space), gm i ‖y - cen i‖ * v y) + mu i * (∫ (y : Space), Ph i y * v y) ^ 2)
  simp only [eT, ← aa.eq_1, add_assoc] at At
  --> At : 0 ≤ ∑ x ∈ range 5, ((∫ (y : Space), T x y) + ((aa x v * ∫ (y : Space), gm x ‖y - cen x‖ * v y) + mu x * aa x v ^ 2))
  have z0 (A) (h : ¬ A < 3) : aa A v = 0 := by simp [aa, Ph, ph, PP, fc, pc, h]
  rw [sum_add_distrib, ← sum_subset (f := fun A => aa A v*(∫ y, gm A ‖y-cen A‖*v y)+mu A*aa A v^2) (range_mono (by omega : 3 ≤ 5)) (fun A _ h => by simp [z0 A (by simpa using h)])] at At
  --> At : 0 ≤ (∑ x ∈ range 5, ∫ (y : Space), T x y) + ∑ x ∈ range 3, …
  have ar {a b c d e f g : ℝ} (P : a+b+c ≤ d+e) (At : 0 ≤ b+f) (k : e+f ≤ c+g) : a ≤ d+g := by linarith
  refine ar (w ▸ P) At ?_
  --> ⊢ ∑ A ∈ range 3, aa A v * form₁ (Vz gap z) (fun y => ch y * Ph A y) u + ∑ x ∈ range 3, ((aa x v * ∫ (y : Space), gm x ‖y - cen x‖ * v y) + mu x * aa x v ^ 2) ≤ ∑ x ∈ range 3, ((∑ i, ∫ (a : Space), ind x a * (ss (z i) a * v a ^ 2)) + eta x * ∫ (a : Space), tt ‖a - cen x‖ ^ 3 * v a ^ 2) + …
  rw [← sum_add_distrib, ← sum_add_distrib]; refine sum_le_sum fun A h => ?_
  --> A : ℕ;  h : A ∈ range 3
  --> ⊢ … + ((aa A v * ∫ (y : Space), gm A ‖y - cen A‖ * v y) + mu A * aa A v ^ 2) ≤ ((∑ i, ∫ (a : Space), ind A a * (ss (z i) a * v a ^ 2)) + eta A * ∫ (a : Space), tt ‖a - cen A‖ ^ 3 * v a ^ 2) + …
  rw [mem_range] at h
  --> h : A < 3
  have li (f : ℝ → ℝ) (s : Slow f) (c) : ∫ y, fo A y*((f ‖y-cen A‖+c)*u y) = (∫ y, f ‖y-cen A‖*Ph A y*v y)+c*aa A v := by
    rw [aa, ← integral_const_mul, ← integral_add (by fun_prop) (by fun_prop)]; /-> ⊢ … = ∫ (a : Space), f ‖a - cen A‖ * Ph A a * v a + c * (Ph A a * v a) -/ exact icongr fun y => by rw [ev, fo]; /-> y : Space  ⊢ ch y * Ph A y * ((f ‖y - cen A‖ + c) * u y) = f ‖y - cen A‖ * Ph A y * (fun y => ch y * u y) y + c * (Ph A y * (fun y => ch y * u y) y) -/ ring
  simp only [add_sub_assoc, li _ (LBs A), li _ (rems A)]
  --> ⊢ … ≤ … + (((∫ (y : Space), LB A ‖y - cen A‖ * Ph A y * v y) + (∑ j, LB A ‖z j - cen A‖ - f0 A) * aa A v) ^ 2 / (4 * ep A) + (∫ (y : Space), fo A y * u y) * ((∫ (y : Space), rem A ‖y - cen A‖ * Ph A y * v y) + (∑ j, rem A ‖z j - cen A‖) * aa A v) + …)
  rw [show ∫ y, rem A ‖y-cen A‖*fo A y*u y = ∫ y, rem A ‖y-cen A‖*Ph A y*v y from icongr fun y => by rw [ev, fo]; /-> y : Space  ⊢ rem A ‖y - cen A‖ * (ch y * Ph A y) * u y = rem A ‖y - cen A‖ * Ph A y * (fun y => ch y * u y) y -/ ring]
  --> ⊢ … ≤ … + (… + (∫ (y : Space), rem A ‖y - cen A‖ * Ph A y * v y) * ∫ (y : Space), fo A y * u y)
  simp only [fo, ea]
  --> ⊢ … ≤ … + (… + aa A v * … + … * aa A v)
  have e := (hf.2.2.1 A (by omega)).1
  --> e : 0 < ep A
  have am (b) : aa A v*b-ep A*aa A v^2 ≤ b^2/(4*ep A) := by rw [le_div_iff₀ (by positivity)]; /-> ⊢ (aa A v * b - ep A * aa A v ^ 2) * (4 * ep A) ≤ b ^ 2 -/ linarith [sq_nonneg (b-2*ep A*aa A v)]
  grw [← am]; /-> ⊢ … ≤ … + (aa A v * … - ep A * aa A v ^ 2 + … + …) -/ linarith [core h tu ev z]
end W
end
end

-- Module V2
section
noncomputable section
namespace W
open QM Finset Function Numerics Real
variable [F : Fact N.Facts]
lemma cores : Cores ch Ph := by
  refine ⟨chd, cht, Pht, fun y => by simp [ch, ww, nsq, Rf], fun A y => by simp only [Ph, Rf_dist, Rf_fix (c := cen A) (by simp [cen])], fun A a B b => ?_⟩
  --> A : ℕ;  a : A < 3;  B : ℕ;  b : B < 3  ⊢ ∫ (y : Space), Ph A y * Ph B y = if A = B then 1 else 0
  split_ifs with h
  --> h : A = B  ⊢ ∫ (y : Space), Ph A y * Ph B y = 1
  · simp only [← h, ← sq, Ph1 a]
  --> h : ¬A = B  ⊢ ∫ (y : Space), Ph A y * Ph B y = 0
  have z (y) : Ph A y*Ph B y = 0 := by rcases tdis a b h y with k | k <;> simp [Ph, phz k]
  simp only [z, integral_zero]
lemma wmo (A k) : ∫ y, tt ‖y-cen A‖^k*fo A y^2 = WM A (k+6) := by
  have := angD A (k+5) 0 (1+sw*RA A^2) sw 0
  --> this : ∫ (y : Space), Dn A 0 (k + 5) y * (1 + sw * RA A ^ 2 + sw * De A 0 y + 0 * De A 0 y ^ 2) = (1 + sw * RA A ^ 2) * MM A 0 (k + 5 + 1) 0 + sw * MM A 0 (k + 5 + 1) 2 + 0 * DD A (k + 5 + 1) ‖0 - cen A‖
  rw [zero_mul, add_zero] at this
  --> this : ∫ (y : Space), Dn A 0 (k + 5) y * (1 + sw * RA A ^ 2 + sw * De A 0 y + 0 * De A 0 y ^ 2) = (1 + sw * RA A ^ 2) * MM A 0 (k + 5 + 1) 0 + sw * MM A 0 (k + 5 + 1) 2
  refine (icongr fun y => ?_).trans this
  --> y : Space
  --> ⊢ tt ‖y - cen A‖ ^ k * fo A y ^ 2 = Dn A 0 (k + 5) y * (1 + sw * RA A ^ 2 + sw * De A 0 y + 0 * De A 0 y ^ 2)
  simp [fo, mul_pow, ch2, Ph2, Dn, De, ncen, ww]; /-> ⊢ tt ‖y - cen A‖ ^ k * ((1 + sw * ‖y‖ ^ 2) * (tt ‖y - cen A‖ ^ 6 * PP A 0 ‖y - cen A‖ ^ 2)) = tt ‖y - cen A‖ ^ (k + 5 + 1) * PP A 0 ‖y - cen A‖ ^ 2 * (1 + sw * RA A ^ 2 + sw * (‖y‖ ^ 2 - RA A ^ 2)) -/ ring
theorem upper : quantity ≤ gap := by
  refine gap_le cores hf.2.2.2.2.2.2.2.2.2.2.2.2.2.2.1 fun ψ t P n I => ?_
  --> ψ : (Fin 18 → Space) → ℝ;  t : Test ψ;  P : Pauli 9 ψ;  n : ∫ (x : Fin 18 → Space), ψ x ^ 2 = 1
  --> I : ∀ (i : Fin 18), Integrable (TT ch Ph gap ψ i) volume
  --> ⊢ 18 * nu - cst / 2 - 2 * ∑ A ∈ range 3, XR A ≤ ∑ i, ∫ (z : Config 17), TT ch Ph gap ψ i z
  have r := t.rapid
  --> r : Rapid ψ
  have sF (A) : Slow (Fq A) := by unfold Fq; /-> ⊢ Slow fun x => ∑ i, LB A ‖x i - cen A‖ - f0 A -/ fun_prop
  let X (i) (x : Config 18) := (nu-Pot 3 (x i)+∑ A ∈ range 3, 2*WM A 6*rem A ‖x i-cen A‖+∑ j, ww (x i)*KK ‖x i-x j‖)*ψ x^2
  have iX (i) : Integrable (X i) := by unfold X; /-> ⊢ Integrable (fun x => (nu - Pot 3 (x i) + ∑ A ∈ range 3, 2 * WM A 6 * rem A ‖x i - cen A‖ + ∑ j, ww (x i) * KK ‖x i - x j‖) * ψ x ^ 2) volume -/ fun_prop
  have k (i) : ∫ x, X i x ≤ ∫ z, TT ch Ph gap ψ i z+∑ A ∈ range 3, (red i (fo A) (fun x => Fq A x*ψ x) z*red i (fo A) (fun x => Fq A x*ψ x) z/(4*ep A)+red i (fo A) ψ z*red i (fo A) (fun x => (∑ j, rem A ‖x j-cen A‖)*ψ x) z+red i (fun y => rem A ‖y-cen A‖*fo A y) ψ z*red i (fo A) ψ z) := by
    rw [(fz (iX i) i).2]; refine integral_mono (fz (iX i) i).1 (by fun_prop) fun z => ?_
    --> z : Config 17  ⊢ ∫ (y : Space), X i (ins i y z) ≤ …
    simp only [X, TT, red, Fq, Fin.sum_univ_succAbove _ i, ins1, ins2, ← sq]
    refine le_trans (le_of_eq (icongr fun y => ?_)) (slice (ty t i z) z)
    --> y : Space
    --> ⊢ (nu - Pot 3 y + ∑ x ∈ range 3, 2 * WM x 6 * rem x ‖y - cen x‖ + (ww y * KK ‖y - y‖ + ∑ x, ww y * KK ‖y - z x‖)) * ψ (ins i y z) ^ 2 = (OB y + ∑ j, ww y * KK ‖y - z j‖) * ψ (ins i y z) ^ 2
    simp only [OB, sub_self, norm_zero]; /-> ⊢ (… + (ww y * KK 0 + ∑ x, ww y * KK ‖y - z x‖)) * ψ (ins i y z) ^ 2 = (ww y * KK 0 + nu - Pot 3 y + ∑ A ∈ range 3, 2 * WM A 6 * rem A ‖y - cen A‖ + ∑ x, ww y * KK ‖y - z x‖) * ψ (ins i y z) ^ 2 -/ ring
  have J (i) {f g φ χ} (a : Rapid f) (b : Rapid g) (c : Rapid φ) (d : Rapid χ) : Integrable fun z => red i f φ z*red i g χ z := ((rred c a.slow.weight i).mul_slow (rred d b.slow.weight i).slow).integrable
  have j1 (i A) := (J i (forr A) (forr A) (r.slow_mul (sF A)) (r.slow_mul (sF A))).div_const (4*ep A)
  --> j1 : ∀ (i : Fin 18) (A : ℕ), Integrable (fun x => red i (fo A) (fun x => Fq A x * ψ x) x * red i (fo A) (fun x => Fq A x * ψ x) x / (4 * ep A)) volume
  have j2 (i A) := J i (χ := fun x => (∑ j, rem A ‖x j-cen A‖)*ψ x) (forr A) (forr A) r (by fun_prop)
  --> j2 : ∀ (i : Fin 18) (A : ℕ), Integrable (fun z => red i (fo A) ψ z * red i (fo A) (fun x => (∑ j, rem A ‖x j - cen A‖) * ψ x) z) volume
  have j3 (i A) := J i (f := fun y => rem A ‖y-cen A‖*fo A y) (by fun_prop) (forr A) r r
  --> j3 : ∀ (i : Fin 18) (A : ℕ), Integrable (fun z => red i (fun y => rem A ‖y - cen A‖ * fo A y) ψ z * red i (fo A) ψ z) volume
  have j4 (i A) := (j1 i A).fun_add (j2 i A)
  --> j4 : ∀ (i : Fin 18) (A : ℕ), Integrable (fun i_1 => red i (fo A) (fun x => Fq A x * ψ x) i_1 * red i (fo A) (fun x => Fq A x * ψ x) i_1 / (4 * ep A) + red i (fo A) ψ i_1 * red i (fo A) (fun x => (∑ j, rem A ‖x j - cen A‖) * ψ x) i_1) volume
  have j5 (i A) (_ : A ∈ range 3) := (j4 i A).fun_add (j3 i A)
  --> j5 : ∀ (i : Fin 18), ∀ A ∈ range 3, Integrable (fun i_1 => red i (fo A) (fun x => Fq A x * ψ x) i_1 * red i (fo A) (fun x => Fq A x * ψ x) i_1 / (4 * ep A) + red i (fo A) ψ i_1 * red i (fo A) (fun x => (∑ j, rem A ‖x j - cen A‖) * ψ x) i_1 + red i (fun y => rem A ‖y - cen A‖ * fo A y) ψ i_1 * red i (fo A) ψ i_1) volume
  simp only [fun i => integral_add (I i) (integrable_finsetSum _ (j5 i)), fun i => integral_finsetSum _ (j5 i), fun i A => integral_add (j4 i A) (j3 i A), fun i A => integral_add (j1 i A) (j2 i A), integral_div] at k
  have S := sum_le_sum fun i (_ : i ∈ univ) => k i
  rw [sum_add_distrib, sum_comm] at S
  --> S : ∑ i, ∫ (x : Config 18), X i x ≤ ∑ x, ∫ (a : Config 17), TT ch Ph gap ψ x a ∂volume + ∑ y ∈ range 3, ∑ x, (((∫ (a : Config 17), red x (fo y) (fun x => Fq y x * ψ x) a * red x (fo y) (fun x => Fq y x * ψ x) a) / (4 * ep y) + ∫ (a : Config 17), red x (fo y) ψ a * red x (fo y) (fun x => (∑ j, rem y ‖x j - cen y‖) * ψ x) a) + ∫ (a : Config 17), red x (fun y_1 => rem y ‖y_1 - cen y‖ * fo y y_1) ψ a * red x (fo y) ψ a)
  have O : ∫ x, (18*nu-cst/2)*ψ x^2+∑ A ∈ range 3, (WM A 6/(2*ep A)*(Fq A x*ψ x)^2+2*WM A 6*((∑ j, rem A ‖x j-cen A‖)*ψ x^2)) ≤ ∑ i, ∫ x, X i x := by
    rw [← integral_finsetSum _ fun i _ => iX i]
    --> ⊢ … ≤ ∫ (a : Config 18), ∑ i, X i a
    refine integral_mono (by fun_prop) (integrable_finsetSum _ fun i _ => iX i) fun x => ?_
    --> x : Fin 18 → Space  ⊢ … ≤ ∑ i, X i x
    have := mul_le_mul_of_nonneg_right (ons2 x) (sq_nonneg (ψ x))
    --> this : (∑ i, Pot 3 (x i) + ∑ A ∈ range 3, WM A 6 / (2 * ep A) * Fq A x ^ 2) * ψ x ^ 2 ≤ (∑ i, ∑ j, ww (x i) * KK ‖x i - x j‖ + cst / 2) * ψ x ^ 2
    simp only [X, sum_range_succ, sum_range_zero, zero_add, ← sum_mul, sum_add_distrib, sum_sub_distrib, ← mul_sum, sum_const, card_univ, Fintype.card_fin, nsmul_eq_mul, Nat.cast_ofNat] at this ⊢
    --> this : (∑ i, Pot 3 (x i) + (WM 0 6 / (2 * ep 0) * Fq 0 x ^ 2 + WM 1 6 / (2 * ep 1) * Fq 1 x ^ 2 + WM 2 6 / (2 * ep 2) * Fq 2 x ^ 2)) * ψ x ^ 2 ≤ (∑ x_1, ww (x x_1) * ∑ i, KK ‖x x_1 - x i‖ + cst / 2) * ψ x ^ 2
    --> ⊢ (long)
    linarith
  isplit at O; rw [n, mul_one] at O
  --> O : 18 * nu - cst / 2 + ∑ x ∈ range 3, ((WM x 6 / (2 * ep x) * ∫ (a : Fin 18 → Space), (Fq x a * ψ a) ^ 2) + 2 * WM x 6 * ∫ (a : Fin 18 → Space), (∑ j, rem x ‖a j - cen x‖) * ψ a ^ 2) ≤ ∑ i, ∫ (x : Config 18), X i x
  have ar {a b c d e : ℝ} (h : a+b ≤ c+d) (k : d ≤ b+e) : a-e ≤ c := by linarith
  refine ar (O.trans S) ?_
  rw [mul_sum, ← sum_add_distrib]; refine sum_le_sum fun A h => ?_
  --> A : ℕ;  h : A ∈ range 3  ⊢ (long)
  have h5 : A < 5 := by simp at h; /-> h : A < 3 -/ omega
  have a := pau (ψ := fun x => Fq A x*ψ x) (fun i j p q x => by
    --> i j : Fin 18;  p : i ≠ j;  q : ↑i < 9 ↔ ↑j < 9;  x : Fin 18 → Space
    --> ⊢ (fun x => Fq A x * ψ x) (x ∘ ⇑(Equiv.swap i j)) = -(fun x => Fq A x * ψ x) x
    simp only [P i j p q, Fq, comp_apply, Equiv.sum_comp (Equiv.swap i j) fun k => LB A ‖x k-cen A‖, mul_neg]) (by fun_prop) (forr A)
  --> a : (pa (fo A) (fun x => Fq A x * ψ x) (fo A) fun x => Fq A x * ψ x) ≤ (2 * ∫ (y : Space), fo A y ^ 2) * ∫ (x : Config 18), (Fq A x * ψ x) ^ 2
  --> ⊢ (long)
  have b := pax P r (forr A) (g := fun y => rem A ‖y-cen A‖) (by fun_prop) (fun y => (abs_of_nonneg (rem0 h5 _)).trans_le (reman h5 (norm_nonneg _))) fun _ => rem0 h5 _
  --> b : (pa (fo A) ψ (fo A) fun x => (∑ i, rem A ‖x i - cen A‖) * ψ x) + pa (fun y => rem A ‖y - cen A‖ * fo A y) ψ (fo A) ψ ≤ ((2 * ∫ (y : Space), fo A y ^ 2) * ∫ (x : Config 18), (∑ i, rem A ‖x i - cen A‖) * ψ x ^ 2) + (2 * ∫ (y : Space), rem A ‖y - cen A‖ * fo A y ^ 2) * ∫ (x : Config 18), ψ x ^ 2
  --> ⊢ (long)
  have w := wmo A 0; simp only [pow_zero, one_mul, zero_add] at w
  --> w : ∫ (y : Space), fo A y ^ 2 = WM A 6  ⊢ (long)
  have x : ∫ y, rem A ‖y-cen A‖*fo A y^2 = XR A := by simp only [rem, sum_mul, mul_assoc]; isplit; simp only [wmo]; /-> ⊢ ∑ x ∈ range 16, rc A x * WM A (x + 1 + 6) = XR A -/ rfl
  have e := (hf.2.2.1 A h5).1
  --> e : 0 < ep A  ⊢ (long)
  simp only [w, x, n, pa] at a b
  --> a : ∑ i, ∫ (z : Config 17), red i (fo A) (fun x => Fq A x * ψ x) z * red i (fo A) (fun x => Fq A x * ψ x) z ≤ 2 * WM A 6 * …
  --> b : (∑ i, ∫ (z : Config 17), red i (fo A) ψ z * red i (fo A) (fun x => (∑ i, rem A ‖x i - cen A‖) * ψ x) z) + ∑ i, ∫ (z : Config 17), red i … ψ z * red i (fo A) ψ z ≤ (2 * WM A 6 * …) + 2 * XR A * 1
  --> ⊢ (long)
  simp only [sum_add_distrib, ← sum_div]
  linear_combination b+div_le_div_of_nonneg_right a (by positivity : 0 ≤ 4*ep A)
end W
end
end

-- Module Main
def Main.Facts : Prop :=
  ((Numerics.«gap») < (2.6441 : ℝ)) ∧
  True
theorem Facts.N (h : _root_.Facts) : N.Facts := …  -- left out, as it's much like another proof
theorem Facts.Main (h : _root_.Facts) : Main.Facts :=
  ⟨h.2.2.2.2.2.2.2.2.2.2.2.2.2.2.2.2.2.2.1, trivial⟩
section
theorem main : Facts → Claim (0) ∧ ¬Claim (2.6441) := fun h =>
  have : Fact N.Facts := ⟨h.N⟩
  ⟨W.lower, fun k => absurd (le_trans k W.upper) (not_le.2 h.Main.1)⟩
end
```
